# Entropy of tilings of the plane by tetrominoes: bounds proved in Lean

## Problem

A tetromino is a set of four cells of the square grid that is connected through shared sides. There are 19 up to translation. Let N(L) be the number of ways to partition an L by L square into tetrominoes. The number is the entropy per cell: the limit of log N(L) / L² over even L, with the natural logarithm.

## Result

The exact value is between 0.45765 and 0.49002. The bounds differ by 6.6% of the upper one.

## The claim in Lean 4

```lean
import Mathlib

namespace Problem

noncomputable section

abbrev Site := ℤ × ℤ

def square (L : ℕ) : Finset Site := Finset.Ico (0 : ℤ) L ×ˢ Finset.Ico (0 : ℤ) L

def Adjacent (x y : Site) : Prop := |x.1 - y.1| + |x.2 - y.2| = 1

def Connected (P : Finset Site) : Prop :=
  ∀ x ∈ P, ∀ y ∈ P, Relation.ReflTransGen (fun a b => b ∈ P ∧ Adjacent a b) x y

def count (L : ℕ) : ℕ :=
  Nat.card {T : Finpartition (square L) // ∀ P ∈ T.parts, P.card = 4 ∧ Connected P}

end

end Problem

noncomputable def value : ℝ :=
  Filter.limsup (fun n : ℕ => Real.log (Problem.count (2 * n)) / (2 * (n : ℝ)) ^ 2) Filter.atTop

def Lower (b : ℝ) : Prop := b ≤ value

def Upper (b : ℝ) : Prop := value ≤ b
```

## Numerical facts for the lower bound

The proof assumes some finite numerical facts, as the proposition `Facts`, with their definitions in the namespace `Numerics`. They were checked in ball arithmetic by a generated program, which isn't shown.

## Proof for the lower bound

Comments that start with `-->` or `/->` are Lean's own output: what is new in the first goal and its hypotheses before the next tactic, apart from very long entries. In them, … is a subterm that hasn't changed since that goal or hypothesis was last shown.

```lean
section -- A.Spin


/-! The spin model: each cell records the sizes of the four branches of a spanning tree of its tetromino. -/

namespace Tet
open Problem Finset MeasureTheory

def vec : Fin 4 → Site
  | 0 => (1, 0) | 1 => (0, 1) | 2 => (-1, 0) | 3 => (0, -1)

abbrev St := Fin 20

def sz (c : St) (d : Fin 4) : Fin 4 :=
  ⟨Nat.mod (Nat.shiftRight 0x30612420915452151810c1848245484306090c0 (Nat.add (Nat.mul 8 c.1) (Nat.mul 2 d.1))) 4,
    Nat.mod_lt _ four_pos⟩

def Fits (d : Fin 4) (c c' : St) : Prop := sz c d = -sz c' (d + 2)

instance (d c c') : Decidable (Fits d c c') := by unfold Fits; /-> ⊢ Decidable (sz c d = -sz c' (d + 2)) -/ infer_instance

/-- Twice the weight of half an edge. Each of the four trees of the square has weight 1/4. -/
def gN (d : Fin 4) (c c' : St) : ℕ :=
  if Fits d c c' then
    if sz c d = 2 ∧ (sz c (d + 1) = 1 ∧ sz c' (d + 1) = 1 ∨ sz c (d + 3) = 1 ∧ sz c' (d + 3) = 1)
    then 1 else 2
  else 0

lemma gN_le : ∀ d c c', gN d c c' ≤ 2 := by
  intro d c c'; unfold gN; /-> d : Fin 4;  c c' : St  ⊢ (if Fits d c c' then if sz c d = 2 ∧ (sz c (d + 1) = 1 ∧ sz c' (d + 1) = 1 ∨ sz c (d + 3) = 1 ∧ sz c' (d + 3) = 1) then 1 else 2 else 0) ≤ 2 -/ split_ifs <;> omega

lemma gN_ne {d c c'} : gN d c c' ≠ 0 ↔ Fits d c c' := by
  unfold gN; /-> ⊢ (if Fits d c c' then if sz c d = 2 ∧ (sz c (d + 1) = 1 ∧ sz c' (d + 1) = 1 ∨ sz c (d + 3) = 1 ∧ sz c' (d + 3) = 1) then 1 else 2 else 0) ≠ 0 ↔ Fits d c c' -/ split_ifs <;> simp [*]

lemma vec_opp : ∀ d, vec (d + 2) = -vec d := by decide

abbrev Cfg := Site → St

/-- The weight of a half edge with free boundary conditions. -/
noncomputable def fe (R : Finset Site) (σ : Cfg) (p : Site) (d : Fin 4) : ℝ :=
  (if p + vec d ∈ R then gN d (σ p) (σ (p + vec d)) else 2 : ℕ) / 2

def zeN (R : Finset Site) (σ : Cfg) (p : Site) (d : Fin 4) : ℕ :=
  if p + vec d ∈ R then gN d (σ p) (σ (p + vec d)) else if sz (σ p) d = 0 then 2 else 0

noncomputable def fw (R : Finset Site) (σ : Cfg) : ℝ := ∏ p ∈ R, ∏ d, fe R σ p d

noncomputable def zw (R : Finset Site) (σ : Cfg) : ℝ := ∏ p ∈ R, ∏ d, (zeN R σ p d : ℝ) / 2

lemma fe_nonneg (R σ p d) : 0 ≤ fe R σ p d := by unfold fe; /-> ⊢ 0 ≤ ↑(if p + vec d ∈ R then gN d (σ p) (σ (p + vec d)) else 2) / 2 -/ positivity

lemma fe_le_one (R σ p d) : fe R σ p d ≤ 1 := by
  unfold fe
  --> ⊢ ↑(if p + vec d ∈ R then gN d (σ p) (σ (p + vec d)) else 2) / 2 ≤ 1
  rw [div_le_one two_pos]
  --> ⊢ ↑(if p + vec d ∈ R then gN d (σ p) (σ (p + vec d)) else 2) ≤ 2
  norm_cast
  --> ⊢ (if p + vec d ∈ R then gN d (σ p) (σ (p + vec d)) else 2) ≤ 2
  split_ifs
  --> h✝ : p + vec d ∈ R  ⊢ gN d (σ p) (σ (p + vec d)) ≤ 2
  · apply gN_le
  --> h✝ : p + vec d ∉ R  ⊢ 2 ≤ 2
  · rfl

lemma fw_nonneg (R σ) : 0 ≤ fw R σ := prod_nonneg fun _ _ => prod_nonneg fun _ _ => fe_nonneg ..

lemma zw_nonneg (R σ) : 0 ≤ zw R σ := by unfold zw; /-> ⊢ 0 ≤ ∏ p ∈ R, ∏ d, ↑(zeN R σ p d) / 2 -/ positivity

def Dep (F : Cfg → ℝ) (R : Finset Site) : Prop := ∀ σ τ, (∀ p ∈ R, σ p = τ p) → F σ = F τ

lemma dep_fw (R) : Dep (fw R) R := fun σ τ h =>
  prod_congr rfl fun p hp => prod_congr rfl fun d _ => by
    --> ⊢ fe R σ p d = fe R τ p d
    unfold fe; /-> ⊢ ↑(if p + vec d ∈ R then gN d (σ p) (σ (p + vec d)) else 2) / 2 = ↑(if p + vec d ∈ R then gN d (τ p) (τ (p + vec d)) else 2) / 2 -/ split_ifs with hd <;> simp [h p hp, h (p + vec d), hd]

lemma dep_zw (R) : Dep (zw R) R := fun σ τ h =>
  prod_congr rfl fun p hp => prod_congr rfl fun d _ => by
    --> ⊢ ↑(zeN R σ p d) / 2 = ↑(zeN R τ p d) / 2
    unfold zeN; rw [h p hp]; /-> ⊢ ↑(if p + vec d ∈ R then gN d (τ p) (σ (p + vec d)) else if sz (τ p) d = 0 then 2 else 0) / 2 = ↑(if p + vec d ∈ R then gN d (τ p) (τ (p + vec d)) else if sz (τ p) d = 0 then 2 else 0) / 2 -/ split_ifs with hd <;> simp [h (p + vec d), hd]

lemma Dep.mono {F R S} (h : Dep F R) (hs : R ⊆ S) : Dep F S :=
  fun σ τ e => h σ τ fun p hp => e p (hs hp)

lemma Dep.mul {F G R} (h : Dep F R) (h' : Dep G R) : Dep (fun σ => F σ * G σ) R :=
  fun σ τ e => congrArg₂ _ (h σ τ e) (h' σ τ e)

noncomputable def μ : Measure Cfg :=
  Measure.infinitePi fun _ => ProbabilityTheory.uniformOn Set.univ

instance isProb_μ : IsProbabilityMeasure μ := by unfold μ; /-> ⊢ IsProbabilityMeasure (Measure.infinitePi fun x => ProbabilityTheory.uniformOn Set.univ) -/ infer_instance

noncomputable def Ex (F : Cfg → ℝ) : ℝ := ∫ σ, F σ ∂μ

section
variable {V : Type} [Fintype V] [DecidableEq V] {e : V → Site}

omit [Fintype V] [DecidableEq V] in
lemma pres (he : e.Injective) : MeasurePreserving (fun (σ : Cfg) v => σ (e v)) μ
    (Measure.infinitePi fun _ => ProbabilityTheory.uniformOn Set.univ) :=
  ⟨by fun_prop, Measure.map_infinitePi_infinitePi_of_inj he⟩

lemma Ex_comp (he : e.Injective) (F : (V → St) → ℝ) :
    Ex (fun σ => F fun v => σ (e v)) = (∑ τ, F τ) / 20 ^ Fintype.card V := by
  rw [Ex, ← integral_map (pres he).aemeasurable (measurable_of_countable F).aestronglyMeasurable,
    (pres he).map_eq, integral_fintype .of_finite, sum_div]
  --> ⊢ ∑ x, (Measure.infinitePi fun x => ProbabilityTheory.uniformOn Set.univ).real {x} • F x = ∑ i, F i / 20 ^ Fintype.card V
  refine sum_congr rfl fun τ _ => ?_
  --> τ : V → St;  x✝ : τ ∈ univ
  --> ⊢ (Measure.infinitePi fun x => ProbabilityTheory.uniformOn Set.univ).real {τ} • F τ = F τ / 20 ^ Fintype.card V
  simp [Measure.real, ProbabilityTheory.uniformOn_univ, div_eq_inv_mul]

end

def extd (R : Finset Site) (τ : R → St) : Cfg := fun p => if h : p ∈ R then τ ⟨p, h⟩ else 0

lemma Dep.eq {F R} (h : Dep F R) : F = fun σ => F (extd R fun v => σ v) :=
  funext fun σ => h _ _ fun p hp => by simp [extd, hp]

lemma Dep.int {F R} (h : Dep F R) : Integrable F μ := by
  rw [h.eq]
  --> ⊢ Integrable (fun σ => F (extd R fun v => σ ↑v)) μ
  exact (pres (V := R) Subtype.val_injective).integrable_comp_of_integrable
    (g := fun τ => F (extd R τ)) .of_finite

lemma Dep.Ex_eq {F R} (h : Dep F R) : Ex F = (∑ τ, F (extd R τ)) / 20 ^ #R := by
  conv_lhs => rw [h.eq]
  --> ⊢ (Ex fun σ => F (extd R fun v => σ ↑v)) = (∑ τ, F (extd R τ)) / 20 ^ #R
  rw [Ex_comp Subtype.val_injective fun τ => F (extd R τ), Fintype.card_coe]

lemma Ex_mul {F G R S} (hF : Dep F R) (hG : Dep G S) (h : Disjoint R S) :
    Ex (fun σ => F σ * G σ) = Ex F * Ex G := by
  have hi : ProbabilityTheory.iIndepFun (fun p (σ : Cfg) => σ p) μ :=
    ProbabilityTheory.iIndepFun_infinitePi (X := fun _ c => c) (by fun_prop)
  have := (hi.indepFun_finset R S h (by fun_prop)).comp
    (measurable_of_countable fun τ => F (extd R τ)) (measurable_of_countable fun τ => G (extd S τ))
  --> this : ProbabilityTheory.IndepFun ((fun τ => F (extd R τ)) ∘ fun a i => a ↑i) ((fun τ => G (extd S τ)) ∘ fun a i => a ↑i) μ
  simp only [Function.comp_def, ← hF.eq, ← hG.eq] at this
  --> this : ProbabilityTheory.IndepFun F G μ
  exact this.integral_fun_mul_eq_mul_integral hF.int.1 hG.int.1

@[simp] lemma Ex_const (a : ℝ) : Ex (fun _ => a) = a := by simp [Ex]

lemma Ex_const_mul (a : ℝ) (F : Cfg → ℝ) : Ex (fun σ => a * F σ) = a * Ex F :=
  integral_const_mul ..

lemma Ex_mono {F G R S} (hF : Dep F R) (hG : Dep G S) (h : ∀ σ, F σ ≤ G σ) : Ex F ≤ Ex G :=
  integral_mono hF.int hG.int h

lemma Ex_sum {ι} (s : Finset ι) {F : ι → Cfg → ℝ} (h : ∀ i ∈ s, ∃ R, Dep (F i) R) :
    Ex (fun σ => ∑ i ∈ s, F i σ) = ∑ i ∈ s, Ex (F i) :=
  integral_finsetSum _ fun i hi => (h i hi).elim fun _ h => h.int

noncomputable def agr (R : Finset Site) (τ σ : Cfg) : ℝ := if ∀ p ∈ R, σ p = τ p then 1 else 0

lemma dep_agr (R τ) : Dep (agr R τ) R := fun σ σ' h => by
  --> ⊢ agr R τ σ = agr R τ σ'
  unfold agr; congr 1; /-> ⊢ (∀ p ∈ R, σ p = τ p) = ∀ p ∈ R, σ' p = τ p -/ grind

lemma Ex_agr (R τ) : Ex (agr R τ) = 1 / 20 ^ #R := by
  rw [(dep_agr R τ).Ex_eq, Fintype.sum_eq_single fun v : R => τ v]
  --> ⊢ agr R τ (extd R fun v => τ ↑v) / 20 ^ #R = 1 / 20 ^ #R
  · simp +contextual [agr, extd]
  --> ⊢ ∀ (x : ↥R → St), (x ≠ fun v => τ ↑v) → agr R τ (extd R x) = 0
  · refine fun σ h => if_neg fun e => h (funext fun v => ?_)
    --> σ : ↥R → St;  h : σ ≠ fun v => τ ↑v;  e : ∀ p ∈ R, extd R σ p = τ p;  v : ↥R  ⊢ σ v = τ ↑v
    simpa [extd] using e v v.2

lemma Dep.le_Ex {F R} (h : Dep F R) (h0 : ∀ σ, 0 ≤ F σ) (τ) : F τ / 20 ^ #R ≤ Ex F := by
  rw [h.Ex_eq, congrFun h.eq τ]
  --> ⊢ F (extd R fun v => τ ↑v) / 20 ^ #R ≤ (∑ τ, F (extd R τ)) / 20 ^ #R
  gcongr
  --> ⊢ F (extd R fun v => τ ↑v) ≤ ∑ τ, F (extd R τ)
  exact single_le_sum (f := fun τ => F (extd R τ)) (fun _ _ => h0 _) (mem_univ _)

lemma sum_le_sum_inj {α β} {s : Finset α} {t : Finset β} {f : α → ℝ} {g : β → ℝ} (e : α → β)
    (he : Set.InjOn e s) (ht : ∀ a ∈ s, e a ∈ t) (h : ∀ a ∈ s, f a ≤ g (e a))
    (h0 : ∀ b ∈ t, 0 ≤ g b) : ∑ a ∈ s, f a ≤ ∑ b ∈ t, g b := by
  classical
  refine (sum_le_sum h).trans ?_
  --> ⊢ ∑ i ∈ s, g (e i) ≤ ∑ b ∈ t, g b
  rw [← sum_image he]
  --> ⊢ ∑ x ∈ image e s, g x ≤ ∑ b ∈ t, g b
  exact sum_le_sum_of_subset_of_nonneg (image_subset_iff.2 ht) fun b hb _ => h0 b hb

/-- Comparison of sums by extending configurations. -/
lemma Ex_le_of_extend {F G R S} (hF : Dep F R) (hG : Dep G S) (hs : R ⊆ S) (h0 : ∀ σ, 0 ≤ G σ)
    (h : ∀ τ, ∃ σ : Cfg, (∀ p ∈ R, σ p = τ p) ∧ F τ ≤ G σ) :
    20 ^ #R * Ex F ≤ 20 ^ #S * Ex G := by
  choose f h1 h2 using h
  --> f : Cfg → Cfg;  h1 : ∀ (τ : Cfg), ∀ p ∈ R, f τ p = τ p;  h2 : ∀ (τ : Cfg), F τ ≤ G (f τ)
  rw [hF.Ex_eq, hG.Ex_eq]
  --> ⊢ 20 ^ #R * ((∑ τ, F (extd R τ)) / 20 ^ #R) ≤ 20 ^ #S * ((∑ τ, G (extd S τ)) / 20 ^ #S)
  field_simp
  --> ⊢ ∑ τ, F (extd R τ) ≤ ∑ τ, G (extd S τ)
  refine sum_le_sum_inj (fun τ v => f (extd R τ) v) (fun a _ b _ e => funext fun v => ?_)
    (by simp) (fun τ _ => (h2 _).trans_eq (congrFun hG.eq _)) fun _ _ => h0 _
  --> a : ↥R → St;  x✝¹ : a ∈ ↑univ;  b : ↥R → St;  x✝ : b ∈ ↑univ
  --> e : (fun τ v => f (extd R τ) ↑v) a = (fun τ v => f (extd R τ) ↑v) b;  v : ↥R  ⊢ a v = b v
  simpa [h1, extd] using congrFun e ⟨v, hs v.2⟩

def sh (v : Site) (R : Finset Site) : Finset Site := R.map (addLeftEmbedding v)

lemma mem_sh {v R p} : p ∈ sh v R ↔ p - v ∈ R := by
  simp only [sh, mem_map, addLeftEmbedding_apply, ← eq_sub_iff_add_eq', exists_eq_right]

@[simp] lemma card_sh (v R) : #(sh v R) = #R := card_map _

lemma zw_sh (v R σ) : zw (sh v R) σ = zw R fun p => σ (v + p) := by
  simp [zw, zeN, sh, add_assoc]

lemma fw_sh (v R σ) : fw (sh v R) σ = fw R fun p => σ (v + p) := by
  simp [fw, fe, sh, add_assoc]

lemma Ex_shift {F R} (h : Dep F R) (v) : Ex (fun σ => F fun p => σ (v + p)) = Ex F := by
  have := pres (add_right_injective v)
  --> this : MeasurePreserving (fun σ v_1 => σ (v + v_1)) μ (Measure.infinitePi fun x => ProbabilityTheory.uniformOn Set.univ)
  rw [Ex, ← integral_map this.aemeasurable (by rw [this.map_eq]; exact h.int.1), this.map_eq]
  --> ⊢ (∫ (y : Site → St), F y ∂Measure.infinitePi fun x => ProbabilityTheory.uniformOn Set.univ) = Ex F
  rfl

end Tet

end

section -- A.Tilings


/-! The number of tilings of any finite region, and its recursion. -/

namespace Tet
open Problem Finset

def IsTet (P : Finset Site) : Prop := #P = 4 ∧ Connected P

lemma adjacent_iff {a b : Site} : Adjacent a b ↔ ∃ d, b = a + vec d := by
  simp only [Adjacent, Fin.exists_fin_succ, Prod.ext_iff, Prod.fst_add, Prod.snd_add]
  --> ⊢ |a.1 - b.1| + |a.2 - b.2| = 1 ↔ b.1 = a.1 + (vec 0).1 ∧ b.2 = a.2 + (vec 0).2 ∨ b.1 = a.1 + (vec (Fin.succ 0)).1 ∧ b.2 = a.2 + (vec (Fin.succ 0)).2 ∨ b.1 = a.1 + (vec (Fin.succ 0).succ).1 ∧ b.2 = a.2 + (vec (Fin.succ 0).succ).2 ∨ b.1 = a.1 + (vec (Fin.succ 0).succ.succ).1 ∧ b.2 = a.2 + (vec (Fin.succ 0).succ.succ).2 ∨ ∃ i, b.1 = a.1 + (vec i.succ.succ.succ.succ).1 ∧ b.2 = a.2 + (vec i.succ.succ.succ.succ).2
  simp [vec]
  --> ⊢ |a.1 - b.1| + |a.2 - b.2| = 1 ↔ b.1 = a.1 + 1 ∧ b.2 = a.2 ∨ b.1 = a.1 ∧ b.2 = a.2 + 1 ∨ b.1 = a.1 + -1 ∧ b.2 = a.2 ∨ b.1 = a.1 ∧ b.2 = a.2 + -1
  grind

lemma adjacent_symm {a b : Site} (h : Adjacent a b) : Adjacent b a := by
  unfold Adjacent at *; /-> h : |a.1 - b.1| + |a.2 - b.2| = 1  ⊢ |b.1 - a.1| + |b.2 - a.2| = 1 -/ grind

lemma connected_insert {P : Finset Site} (h : Connected P) {a b} (ha : a ∈ P) (hab : Adjacent a b) :
    Connected (insert b P) := by
  have k (x) (hx : x ∈ P) (y) (hy : y ∈ P) : Relation.ReflTransGen (fun u v => v ∈ insert b P ∧ Adjacent u v) x y := by
    have := h x hx y hy
    --> this : Relation.ReflTransGen (fun a b => b ∈ P ∧ Adjacent a b) x y
    clear hy
    induction this with
    --> ⊢ Relation.ReflTransGen (fun u v => v ∈ insert b P ∧ Adjacent u v) x x
    | refl => rfl
    --> a✝ : Relation.ReflTransGen (fun a b => b ∈ P ∧ Adjacent a b) x b✝;  e : c✝ ∈ P ∧ Adjacent b✝ c✝
    --> ih : Relation.ReflTransGen (fun u v => v ∈ insert b P ∧ Adjacent u v) x b✝
    --> ⊢ Relation.ReflTransGen (fun u v => v ∈ insert b P ∧ Adjacent u v) x c✝
    | tail _ e ih => exact ih.tail ⟨mem_insert_of_mem e.1, e.2⟩
  intro x hx y hy
  --> x : Site;  hx : x ∈ insert b P;  y : Site;  hy : y ∈ insert b P
  --> ⊢ Relation.ReflTransGen (fun a b_1 => b_1 ∈ insert b P ∧ Adjacent a b_1) x y
  trans a
  --> ⊢ Relation.ReflTransGen (fun a b_1 => b_1 ∈ insert b P ∧ Adjacent a b_1) x a
  · obtain rfl | hx := mem_insert.1 hx
    --> hab : Adjacent a x
    --> k : ∀ x_1 ∈ P, ∀ y ∈ P, Relation.ReflTransGen (fun u v => v ∈ insert x P ∧ Adjacent u v) x_1 y
    --> hx : x ∈ insert x P;  hy : y ∈ insert x P
    --> ⊢ Relation.ReflTransGen (fun a b => b ∈ insert x P ∧ Adjacent a b) x a
    · exact .single ⟨mem_insert_of_mem ha, adjacent_symm hab⟩
    --> hx : x ∈ P
    · exact k x hx a ha
  --> ⊢ Relation.ReflTransGen (fun a b_1 => b_1 ∈ insert b P ∧ Adjacent a b_1) a y
  · obtain rfl | hy := mem_insert.1 hy
    --> hab : Adjacent a y
    --> k : ∀ x ∈ P, ∀ y_1 ∈ P, Relation.ReflTransGen (fun u v => v ∈ insert y P ∧ Adjacent u v) x y_1
    --> hx : x ∈ insert y P;  hy : y ∈ insert y P
    --> ⊢ Relation.ReflTransGen (fun a b => b ∈ insert y P ∧ Adjacent a b) a y
    · exact .single ⟨mem_insert_self .., hab⟩
    --> hy : y ∈ P
    · exact k a ha y hy

def animals : ℕ → Finset (Finset Site)
  | 0 => {{0}}
  | n + 1 => (animals n).biUnion fun P => P.biUnion fun a =>
      (univ.filter fun d => a + vec d ∉ P).image fun d => insert (a + vec d) P

lemma mem_animals_succ {n Q} : Q ∈ animals (n + 1) ↔
    ∃ P ∈ animals n, ∃ a ∈ P, ∃ d, a + vec d ∉ P ∧ insert (a + vec d) P = Q := by
  simp only [animals, mem_biUnion, mem_image, mem_filter, mem_univ, true_and]

lemma sh_insert (p a P) : sh p (insert a P) = insert (p + a) (sh p P) := map_insert ..

lemma animals_sound (p) {n P} (h : P ∈ animals n) : 0 ∈ P ∧ #P = n + 1 ∧ Connected (sh p P) := by
  induction n generalizing P with
  | zero =>
    --> h : P ∈ animals 0  ⊢ 0 ∈ P ∧ #P = 0 + 1 ∧ Connected (sh p P)
    obtain rfl := mem_singleton.1 h
    --> h : {0} ∈ animals 0  ⊢ 0 ∈ {0} ∧ #{0} = 0 + 1 ∧ Connected (sh p {0})
    refine ⟨by simp, rfl, fun x hx y hy => ?_⟩
    --> x : Site;  hx : x ∈ sh p {0};  y : Site;  hy : y ∈ sh p {0}
    --> ⊢ Relation.ReflTransGen (fun a b => b ∈ sh p {0} ∧ Adjacent a b) x y
    simp only [mem_sh, mem_singleton, sub_eq_zero] at hx hy
    --> hx : x = p;  hy : y = p
    rw [hx, hy]
  | succ n ih =>
    --> ih : ∀ {P : Finset Site}, P ∈ animals n → 0 ∈ P ∧ #P = n + 1 ∧ Connected (sh p P)
    --> h : P ∈ animals (n + 1)  ⊢ 0 ∈ P ∧ #P = n + 1 + 1 ∧ Connected (sh p P)
    obtain ⟨P, hP, a, ha, d, hd, rfl⟩ := mem_animals_succ.1 h
    --> hP : P ∈ animals n;  a : Site;  ha : a ∈ P;  d : Fin 4;  hd : a + vec d ∉ P
    --> h : insert (a + vec d) P ∈ animals (n + 1)
    --> ⊢ 0 ∈ insert (a + vec d) P ∧ #(insert (a + vec d) P) = n + 1 + 1 ∧ Connected (sh p (insert (a + vec d) P))
    obtain ⟨h1, h2, h3⟩ := ih hP
    --> h1 : 0 ∈ P;  h2 : #P = n + 1;  h3 : Connected (sh p P)
    refine ⟨by simp [h1], by simp [hd, h2], ?_⟩
    --> ⊢ Connected (sh p (insert (a + vec d) P))
    rw [sh_insert]
    --> ⊢ Connected (insert (p + (a + vec d)) (sh p P))
    exact connected_insert h3 (a := p + a) (by simpa [mem_sh]) (adjacent_iff.2 ⟨d, by abel⟩)

lemma animals_complete {p Q} (hp : p ∈ Q) (hQ : Connected Q) {n} (hn : n < #Q) :
    ∃ P ∈ animals n, sh p P ⊆ Q := by
  induction n with
  --> hn : 0 < #Q  ⊢ ∃ P ∈ animals 0, sh p P ⊆ Q
  | zero => exact ⟨{0}, mem_singleton_self _, by simpa [sh]⟩
  | succ n ih =>
    --> ih : n < #Q → ∃ P ∈ animals n, sh p P ⊆ Q;  hn : n + 1 < #Q  ⊢ ∃ P ∈ animals (n + 1), sh p P ⊆ Q
    obtain ⟨P, hP, hs⟩ := ih (by omega)
    --> P : Finset Site;  hP : P ∈ animals n;  hs : sh p P ⊆ Q
    obtain ⟨h1, h2, -⟩ := animals_sound p hP
    --> h1 : 0 ∈ P;  h2 : #P = n + 1
    obtain ⟨y, hy, hy'⟩ := exists_mem_notMem_of_card_lt_card (s := sh p P) (t := Q) (by simpa [h2])
    --> y : Site;  hy : y ∈ Q;  hy' : y ∉ sh p P
    have := hQ p hp y hy
    --> this : Relation.ReflTransGen (fun a b => b ∈ Q ∧ Adjacent a b) p y
    clear hy
    induction this with
    --> hy' : p ∉ sh p P
    | refl => simp [mem_sh, h1] at hy'
    | @tail a b _ e ih =>
      --> a b : Site;  a✝ : Relation.ReflTransGen (fun a b => b ∈ Q ∧ Adjacent a b) p a
      --> e : b ∈ Q ∧ Adjacent a b;  ih : a ∉ sh p P → ∃ P ∈ animals (n + 1), sh p P ⊆ Q;  hy' : b ∉ sh p P
      by_cases ha : a ∈ sh p P
      --> ha : a ∈ sh p P
      · obtain ⟨d, rfl⟩ := adjacent_iff.1 e.2
        --> d : Fin 4;  e : a + vec d ∈ Q ∧ Adjacent a (a + vec d);  hy' : a + vec d ∉ sh p P
        refine ⟨_, mem_animals_succ.2 ⟨P, hP, _, mem_sh.1 ha, d, ?_, rfl⟩, ?_⟩
        --> ⊢ a - p + vec d ∉ P
        · rwa [sub_add_eq_add_sub, ← mem_sh]
        --> ⊢ sh p (insert (a - p + vec d) P) ⊆ Q
        · simpa [sh_insert, insert_subset_iff, hs, ← add_assoc] using e.1
      --> ha : a ∉ sh p P
      · exact ih ha

lemma tet_complete {p Q} (hp : p ∈ Q) (hQ : IsTet Q) : ∃ P ∈ animals 3, sh p P = Q := by
  obtain ⟨P, hP, h⟩ := animals_complete hp hQ.2 (n := 3) (by simp [hQ.1])
  --> P : Finset Site;  hP : P ∈ animals 3;  h : sh p P ⊆ Q
  exact ⟨P, hP, eq_of_subset_of_card_le h (by simp [hQ.1, (animals_sound p hP).2.1])⟩

def IsTiling (R : Finset Site) (T : Finset (Finset Site)) : Prop :=
  (∀ P ∈ T, IsTet P) ∧ (∀ P ∈ T, P ⊆ R) ∧ (∀ x ∈ R, ∃ P ∈ T, x ∈ P) ∧
    ∀ P ∈ T, ∀ Q ∈ T, ∀ x ∈ P, x ∈ Q → P = Q

open Classical in
noncomputable def tilings (R : Finset Site) : Finset (Finset (Finset Site)) :=
  R.powerset.powerset.filter (IsTiling R)

lemma mem_tilings {R T} : T ∈ tilings R ↔ IsTiling R T := by
  simp only [tilings, mem_filter, mem_powerset, and_iff_right_iff_imp]
  --> ⊢ IsTiling R T → T ⊆ R.powerset
  exact fun h P hP => mem_powerset.2 (h.2.1 P hP)

lemma IsTet.nonempty {P} (h : IsTet P) : P.Nonempty := card_pos.1 (by simp [h.1])

lemma count_eq (L) : count L = #(tilings (square L)) := by
  rw [← Nat.card_eq_finsetCard]
  --> ⊢ count L = Nat.card ↥(tilings (square L))
  refine Nat.card_congr (Equiv.ofBijective (fun T => ⟨T.1.parts, mem_tilings.2 ⟨T.2,
    fun P hP => T.1.le hP, fun x hx => T.1.exists_mem hx,
    fun P hP Q hQ x hx hx' => T.1.eq_of_mem_parts hP hQ hx hx'⟩⟩) ⟨fun a b e => ?_, fun T => ?_⟩)
  --> a b : { T // ∀ P ∈ T.parts, #P = 4 ∧ Connected P }
  --> e : (fun T => ⟨(↑T).parts, ⋯⟩) a = (fun T => ⟨(↑T).parts, ⋯⟩) b  ⊢ a = b
  · exact Subtype.ext (Finpartition.ext (congrArg Subtype.val e))
  --> T : ↥(tilings (square L))  ⊢ ∃ a, (fun T => ⟨(↑T).parts, ⋯⟩) a = T
  · obtain ⟨h1, h2, h3, h4⟩ := mem_tilings.1 T.2
    --> h1 : ∀ P ∈ ↑T, IsTet P;  h2 : ∀ P ∈ ↑T, P ⊆ square L;  h3 : ∀ x ∈ square L, ∃ P ∈ ↑T, x ∈ P
    --> h4 : ∀ P ∈ ↑T, ∀ Q ∈ ↑T, ∀ x ∈ P, x ∈ Q → P = Q
    refine ⟨⟨.ofExistsUnique T h2 (fun x hx => ?_) fun h => by simpa using (h1 _ h).1, h1⟩, rfl⟩
    --> x : Site;  hx : x ∈ square L  ⊢ ∃! t, t ∈ ↑T ∧ x ∈ t
    obtain ⟨P, hP⟩ := h3 x hx
    --> P : Finset Site;  hP : P ∈ ↑T ∧ x ∈ P
    exact ⟨P, hP, fun Q hQ => h4 Q hQ.1 P hP.1 x hQ.2 hP.2⟩

lemma tilings_empty : #(tilings ∅) = 1 := by
  refine card_eq_one.2 ⟨∅, eq_singleton_iff_unique_mem.2 ⟨by simp [mem_tilings, IsTiling], ?_⟩⟩
  --> ⊢ ∀ x ∈ tilings ∅, x = ∅
  intro T hT
  --> T : Finset (Finset Site);  hT : T ∈ tilings ∅  ⊢ T = ∅
  obtain ⟨h1, h2, -⟩ := mem_tilings.1 hT
  --> h1 : ∀ P ∈ T, IsTet P;  h2 : ∀ P ∈ T, P ⊆ ∅
  exact eq_empty_of_forall_notMem fun P hP => (h1 P hP).nonempty.ne_empty (subset_empty.1 (h2 P hP))

lemma tilings_with {P} (hP : IsTet P) (R) :
    #{T ∈ tilings R | P ∈ T} = if P ⊆ R then #(tilings (R \ P)) else 0 := by
  split_ifs with hs
  --> hs : P ⊆ R  ⊢ #({T ∈ tilings R | P ∈ T}) = #(tilings (R \ P))
  · refine card_nbij' (·.erase P) (insert P) (fun T hT => ?_) (fun T hT => ?_) (fun T hT => ?_)
      fun T hT => ?_ <;> simp only [mem_coe, mem_filter, mem_tilings] at hT ⊢
    --> T : Finset (Finset Site);  hT : IsTiling R T ∧ P ∈ T  ⊢ IsTiling (R \ P) (T.erase P)
    · obtain ⟨⟨h1, h2, h3, h4⟩, h5⟩ := hT
      --> h5 : P ∈ T;  h1 : ∀ P ∈ T, IsTet P;  h2 : ∀ P ∈ T, P ⊆ R;  h3 : ∀ x ∈ R, ∃ P ∈ T, x ∈ P
      --> h4 : ∀ P ∈ T, ∀ Q ∈ T, ∀ x ∈ P, x ∈ Q → P = Q
      refine ⟨by grind, by grind, fun x hx => ?_, by grind⟩
      --> x : Site;  hx : x ∈ R \ P  ⊢ ∃ P_1 ∈ T.erase P, x ∈ P_1
      obtain ⟨Q, hQ⟩ := h3 x (by grind)
      --> Q : Finset Site;  hQ : Q ∈ T ∧ x ∈ Q
      exact ⟨Q, by grind⟩
    --> T : Finset (Finset Site);  hT : IsTiling (R \ P) T  ⊢ IsTiling R (insert P T) ∧ P ∈ insert P T
    · obtain ⟨h1, h2, h3, h4⟩ := hT
      --> h1 : ∀ P ∈ T, IsTet P;  h2 : ∀ P_1 ∈ T, P_1 ⊆ R \ P;  h3 : ∀ x ∈ R \ P, ∃ P ∈ T, x ∈ P
      --> h4 : ∀ P ∈ T, ∀ Q ∈ T, ∀ x ∈ P, x ∈ Q → P = Q
      refine ⟨⟨by grind, by grind, fun x hx => ?_, by grind⟩, by simp⟩
      --> x : Site;  hx : x ∈ R  ⊢ ∃ P_1 ∈ insert P T, x ∈ P_1
      by_cases h : x ∈ P
      --> h : x ∈ P
      · exact ⟨P, by simp, h⟩
      --> h : x ∉ P
      · obtain ⟨Q, hQ⟩ := h3 x (by grind)
        --> Q : Finset Site;  hQ : Q ∈ T ∧ x ∈ Q
        exact ⟨Q, by grind⟩
    --> T : Finset (Finset Site);  hT : IsTiling R T ∧ P ∈ T  ⊢ insert P (T.erase P) = T
    · exact insert_erase hT.2
    --> T : Finset (Finset Site);  hT : IsTiling (R \ P) T  ⊢ (insert P T).erase P = T
    · obtain ⟨x, hx⟩ := hP.nonempty
      --> x : Site;  hx : x ∈ P
      exact erase_insert fun h => (mem_sdiff.1 (hT.2.1 P h hx)).2 hx
  --> hs : ¬P ⊆ R  ⊢ #({T ∈ tilings R | P ∈ T}) = 0
  · exact card_eq_zero.2 (filter_eq_empty_iff.2 fun T hT h => hs ((mem_tilings.1 hT).2.1 P h))

lemma tilings_rec {p R} (hp : p ∈ R) :
    #(tilings R) = ∑ P ∈ animals 3, if sh p P ⊆ R then #(tilings (R \ sh p P)) else 0 := by
  rw [← sum_congr rfl fun P hP => tilings_with (P := sh p P)
    (by simpa [IsTet] using (animals_sound p hP).2) R]
  --> ⊢ #(tilings R) = ∑ P ∈ animals 3, #({T ∈ tilings R | sh p P ∈ T})
  simp only [card_filter]
  --> ⊢ #(tilings R) = ∑ x ∈ animals 3, ∑ i ∈ tilings R, if sh p x ∈ i then 1 else 0
  rw [sum_comm, card_eq_sum_ones]
  --> ⊢ ∑ x ∈ tilings R, 1 = ∑ y ∈ tilings R, ∑ x ∈ animals 3, if sh p x ∈ y then 1 else 0
  refine sum_congr rfl fun T hT => ?_
  --> T : Finset (Finset Site);  hT : T ∈ tilings R  ⊢ 1 = ∑ x ∈ animals 3, if sh p x ∈ T then 1 else 0
  obtain ⟨h1, h2, h3, h4⟩ := mem_tilings.1 hT
  --> h1 : ∀ P ∈ T, IsTet P;  h2 : ∀ P ∈ T, P ⊆ R;  h3 : ∀ x ∈ R, ∃ P ∈ T, x ∈ P
  --> h4 : ∀ P ∈ T, ∀ Q ∈ T, ∀ x ∈ P, x ∈ Q → P = Q
  obtain ⟨Q, hQ, h⟩ := h3 p hp
  --> Q : Finset Site;  hQ : Q ∈ T;  h : p ∈ Q
  obtain ⟨P, hP, rfl⟩ := tet_complete h (h1 Q hQ)
  --> P : Finset Site;  hP : P ∈ animals 3;  hQ : sh p P ∈ T;  h : p ∈ sh p P
  rw [sum_eq_single_of_mem P hP, if_pos hQ]
  --> ⊢ ∀ b ∈ animals 3, b ≠ P → (if sh p b ∈ T then 1 else 0) = 0
  exact fun Q hQ' ne => if_neg fun e => ne (map_injective _
    (h4 _ e _ hQ p (by simpa [mem_sh] using (animals_sound p hQ').1) h))

end Tet

end

section -- A.Trees


/-! With zero boundary conditions, the spin model counts tilings. -/

namespace Tet
open Problem Finset

abbrev Patch := List (Site × St)

def cells (t : Patch) : Finset Site := (t.map Prod.fst).toFinset

def cfg (t : Patch) (q : Site) : St := ((t.find? (·.1 = q)).getD (0, 0)).2

def openEdge (t : Patch) : Option ((Site × St) × Fin 4) :=
  (t ×ˢ List.finRange 4).find? fun e => sz e.1.2 e.2 ≠ 0 ∧ e.1.1 + vec e.2 ∉ t.map Prod.fst

def sprout (t : Patch) : List Patch :=
  match openEdge t with
  | none => [t]
  | some e => ((List.finRange 20).filter (Fits e.2 e.1.2 ·)).map fun c => (e.1.1 + vec e.2, c) :: t

def trees : ℕ → List Patch
  | 0 => (List.finRange 20).map fun c => [(0, c)]
  | n + 1 => (trees n).flatMap sprout

def wtN (t : Patch) : ℕ := ∏ p ∈ cells t, ∏ d, zeN (cells t) (cfg t) p d

lemma trees_ok : ∀ t ∈ trees 3, cells t ∈ animals 3 ∧ wtN t ≠ 0 ∧ ∀ e ∈ t, cfg t e.1 = e.2 := by
  decide +kernel

lemma trees_wt : ∀ P ∈ animals 3,
    ((trees 3).map fun t => if cells t = P then wtN t else 0).sum = 2 ^ 16 := by
  decide +kernel

lemma zw_ne {R σ} : zw R σ ≠ 0 ↔ ∀ p ∈ R, ∀ d,
    (p + vec d ∈ R → Fits d (σ p) (σ (p + vec d))) ∧ (p + vec d ∉ R → sz (σ p) d = 0) := by
  simp only [zw, prod_ne_zero_iff, mem_univ, true_implies]
  --> ⊢ (∀ a ∈ R, ∀ (a_2 : Fin 4), ↑(zeN R σ a a_2) / 2 ≠ 0) ↔ …
  refine forall₃_congr fun p _ d => ?_
  --> p : Site;  x✝ : p ∈ R;  d : Fin 4
  --> ⊢ ↑(zeN R σ p d) / 2 ≠ 0 ↔ (p + vec d ∈ R → Fits d (σ p) (σ (p + vec d))) ∧ (p + vec d ∉ R → sz (σ p) d = 0)
  by_cases h : p + vec d ∈ R <;> simp [zeN, h, ← gN_ne]

def Has (R : Finset Site) (σ : Cfg) (p : Site) (t : Patch) : Prop :=
  ∀ e ∈ t, p + e.1 ∈ R ∧ σ (p + e.1) = e.2

instance decHas (R σ p t) : Decidable (Has R σ p t) := by unfold Has; /-> ⊢ Decidable (∀ e ∈ t, p + e.1 ∈ R ∧ σ (p + e.1) = e.2) -/ infer_instance

lemma has_cons {R σ p e t} : Has R σ p (e :: t) ↔ (p + e.1 ∈ R ∧ σ (p + e.1) = e.2) ∧ Has R σ p t :=
  List.forall_mem_cons

lemma count_sprout {R σ} (h : zw R σ ≠ 0) (p t) :
    (sprout t).countP (Has R σ p ·) = if Has R σ p t then 1 else 0 := by
  unfold sprout
  --> ⊢ List.countP (fun x => decide (Has R σ p x)) (match openEdge t with | none => [t] | some e => List.map (fun c => (e.1.1 + vec e.2, c) :: t) (List.filter (fun x => decide (Fits e.2 e.1.2 x)) (List.finRange 20))) = if Has R σ p t then 1 else 0
  split
  --> x✝ : Option ((Site × St) × Fin 4);  heq✝ : openEdge t = none
  --> ⊢ List.countP (fun x => decide (Has R σ p x)) [t] = if Has R σ p t then 1 else 0
  · simp [List.countP_cons]
  --> x✝ : Option ((Site × St) × Fin 4);  e✝ : (Site × St) × Fin 4;  heq✝ : openEdge t = some e✝
  --> ⊢ List.countP (fun x => decide (Has R σ p x)) (List.map (fun c => (e✝.1.1 + vec e✝.2, c) :: t) (List.filter (fun x => decide (Fits e✝.2 e✝.1.2 x)) (List.finRange 20))) = if Has R σ p t then 1 else 0
  rename_i e he
  --> e : (Site × St) × Fin 4;  he : openEdge t = some e
  --> ⊢ List.countP (fun x => decide (Has R σ p x)) (List.map (fun c => (e.1.1 + vec e.2, c) :: t) (List.filter (fun x => decide (Fits e.2 e.1.2 x)) (List.finRange 20))) = if Has R σ p t then 1 else 0
  have h1 : e.1 ∈ t := (List.mem_product.1 (List.mem_of_find?_eq_some he)).1
  have h2 : sz e.1.2 e.2 ≠ 0 := by have := List.find?_some he; /-> this : decide (sz e.1.2 e.2 ≠ 0 ∧ e.1.1 + vec e.2 ∉ List.map Prod.fst t) = true -/ grind
  split_ifs with ht
  --> ht : Has R σ p t
  --> ⊢ List.countP (fun x => decide (Has R σ p x)) (List.map (fun c => (e.1.1 + vec e.2, c) :: t) (List.filter (fun x => decide (Fits e.2 e.1.2 x)) (List.finRange 20))) = 1
  · obtain ⟨a, b⟩ := ht _ h1
    --> a : p + e.1.1 ∈ R;  b : σ (p + e.1.1) = e.1.2
    obtain ⟨c, d⟩ := zw_ne.1 h _ a e.2
    --> c : p + e.1.1 + vec e.2 ∈ R → Fits e.2 (σ (p + e.1.1)) (σ (p + e.1.1 + vec e.2))
    --> d : p + e.1.1 + vec e.2 ∉ R → sz (σ (p + e.1.1)) e.2 = 0
    rw [b, add_assoc] at c d
    --> c : p + (e.1.1 + vec e.2) ∈ R → Fits e.2 e.1.2 (σ (p + (e.1.1 + vec e.2)))
    --> d : p + (e.1.1 + vec e.2) ∉ R → sz e.1.2 e.2 = 0
    have m := not_imp_comm.1 d h2
    --> m : p + (e.1.1 + vec e.2) ∈ R
    simp only [List.countP_map, Function.comp_def, has_cons, m, ht, true_and, and_true]
    --> ⊢ List.countP (fun x => decide (σ (p + (e.1.1 + vec e.2)) = x)) … = 1
    rw [← List.count_eq_one_of_mem ((List.nodup_finRange 20).filter (Fits e.2 e.1.2 ·))
      (a := σ (p + (e.1.1 + vec e.2))) (by simpa using c m)]
    --> ⊢ … = List.count (σ (p + (e.1.1 + vec e.2))) (List.filter (fun x => decide (Fits e.2 e.1.2 x)) (List.finRange 20))
    exact List.countP_congr (by grind)
  --> ht : ¬Has R σ p t
  --> ⊢ List.countP (fun x => decide (Has R σ p x)) (List.map (fun c => (e.1.1 + vec e.2, c) :: t) (List.filter (fun x => decide (Fits e.2 e.1.2 x)) (List.finRange 20))) = 0
  · simp [has_cons, ht]

lemma count_trees {R σ p} (h : zw R σ ≠ 0) (hp : p ∈ R) (n) :
    (trees n).countP (Has R σ p ·) = 1 := by
  induction n with
  | zero =>
    --> ⊢ List.countP (fun x => decide (Has R σ p x)) (trees 0) = 1
    rw [trees, List.countP_map, ← List.count_eq_one_of_mem (List.nodup_finRange 20)
      (a := σ p) (by simp)]
    --> ⊢ List.countP ((fun x => decide (Has R σ p x)) ∘ fun c => [(0, c)]) (List.finRange 20) = List.count (σ p) (List.finRange 20)
    exact List.countP_congr (by simp [Has, hp]; /-> ⊢ ∀ (x : St), σ p = x ↔ x = σ p -/ grind)
  | succ n ih =>
    --> ih : List.countP (fun x => decide (Has R σ p x)) (trees n) = 1
    --> ⊢ List.countP (fun x => decide (Has R σ p x)) (trees (n + 1)) = 1
    refine Eq.trans ?_ ih
    --> ⊢ … = List.countP (fun x => decide (Has R σ p x)) (trees n)
    rw [trees]
    --> ⊢ List.countP (fun x => decide (Has R σ p x)) (List.flatMap sprout (trees n)) = …
    induction trees n with
    --> ⊢ List.countP (fun x => decide (Has R σ p x)) (List.flatMap sprout []) = List.countP (fun x => decide (Has R σ p x)) []
    | nil => rfl
    --> t : Patch;  l : List Patch
    --> ih : List.countP (fun x => decide (Has R σ p x)) (List.flatMap sprout l) = List.countP (fun x => decide (Has R σ p x)) l
    --> ⊢ List.countP (fun x => decide (Has R σ p x)) (List.flatMap sprout (t :: l)) = List.countP (fun x => decide (Has R σ p x)) (t :: l)
    | cons t l ih => simp [ih, count_sprout h, List.countP_cons, add_comm]

lemma zw_split {R P σ} (hs : P ⊆ R) (h : zw P σ ≠ 0) : zw R σ = zw P σ * zw (R \ P) σ := by
  have h' := zw_ne.1 h
  --> h' : ∀ p ∈ P, ∀ (d : Fin 4), (p + vec d ∈ P → Fits d (σ p) (σ (p + vec d))) ∧ (p + vec d ∉ P → sz (σ p) d = 0)
  have back (p : Site) (d) : p + vec d + vec (d + 2) = p := by simp [vec_opp]
  have e : ∏ p ∈ R \ P, ∏ d, (zeN R σ p d : ℝ) / 2 = zw (R \ P) σ := by
    refine prod_congr rfl fun p hp => prod_congr rfl fun d _ => ?_
    --> p : Site;  hp : p ∈ R \ P;  d : Fin 4;  x✝ : d ∈ univ
    --> ⊢ ↑(zeN R σ p d) / 2 = ↑(zeN (R \ P) σ p d) / 2
    congr 2
    --> ⊢ zeN R σ p d = zeN (R \ P) σ p d
    by_cases k : p + vec d ∈ P
    --> k : p + vec d ∈ P
    · have := (h' _ k (d + 2)).2 (by rw [back]; /-> ⊢ p ∉ P -/ exact (mem_sdiff.1 hp).2)
      --> this : sz (σ (p + vec d)) (d + 2) = 0
      simp +contextual [zeN, k, hs k, gN, Fits, this]
    --> k : p + vec d ∉ P
    · simp [zeN, k]
  rw [zw, ← prod_sdiff hs, e, mul_comm]
  --> ⊢ (∏ x ∈ P, ∏ d, ↑(zeN R σ x d) / 2) * zw (R \ P) σ = zw P σ * zw (R \ P) σ
  by_cases z : zw (R \ P) σ = 0
  --> z : zw (R \ P) σ = 0
  · simp [z]
  --> z : ¬zw (R \ P) σ = 0
  congr 1
  --> ⊢ ∏ x ∈ P, ∏ d, ↑(zeN R σ x d) / 2 = zw P σ
  refine prod_congr rfl fun p hp => prod_congr rfl fun d _ => ?_
  --> p : Site;  hp : p ∈ P;  d : Fin 4;  x✝ : d ∈ univ  ⊢ ↑(zeN R σ p d) / 2 = ↑(zeN P σ p d) / 2
  congr 2
  --> ⊢ zeN R σ p d = zeN P σ p d
  by_cases k : p + vec d ∈ P
  --> k : p + vec d ∈ P
  · simp [zeN, k, hs k]
  --> k : p + vec d ∉ P
  by_cases k' : p + vec d ∈ R
  --> k' : p + vec d ∈ R
  · have := (zw_ne.1 z _ (mem_sdiff.2 ⟨k', k⟩) (d + 2)).2 (by simp [back, hp])
    --> this : sz (σ (p + vec d)) (d + 2) = 0
    simp [zeN, k, k', gN, Fits, this, (h' p hp d).2 k]
  --> k' : p + vec d ∉ R
  · simp [zeN, k, k']

lemma has_iff {R σ p t} (ht : t ∈ trees 3) :
    Has R σ p t ↔ sh p (cells t) ⊆ R ∧ ∀ q ∈ sh p (cells t), σ q = cfg t (q - p) := by
  simp only [subset_iff, sh, forall_mem_map, cells, List.mem_toFinset, List.forall_mem_map,
    addLeftEmbedding_apply, add_sub_cancel_left, ← forall₂_and]
  --> ⊢ Has R σ p t ↔ ∀ x ∈ t, p + x.1 ∈ R ∧ σ (p + x.1) = cfg t x.1
  exact forall₂_congr fun e he => by rw [(trees_ok t ht).2.2 e he]

lemma zw_has {R σ p t} (ht : t ∈ trees 3) (h : Has R σ p t) :
    zw R σ = wtN t / 2 ^ 16 * zw (R \ sh p (cells t)) σ := by
  obtain ⟨h1, h2⟩ := (has_iff ht).1 h
  --> h1 : sh p (cells t) ⊆ R;  h2 : ∀ q ∈ sh p (cells t), σ q = cfg t (q - p)
  obtain ⟨h3, h4, -⟩ := trees_ok t ht
  --> h3 : cells t ∈ animals 3;  h4 : wtN t ≠ 0
  have : zw (sh p (cells t)) σ = wtN t / 2 ^ 16 := by
    rw [dep_zw _ _ _ h2, zw_sh]
    --> ⊢ (zw (cells t) fun p_1 => cfg t (p + p_1 - p)) = ↑(wtN t) / 2 ^ 16
    simp [zw, wtN, (animals_sound p h3).2.1, ← pow_mul]
  rw [zw_split h1 (by simpa [this]), this]

lemma zw_rec {R p} (hp : p ∈ R) (σ) : zw R σ = ((trees 3).map fun t =>
    (if sh p (cells t) ⊆ R then (wtN t : ℝ) / 2 ^ 16 else 0) *
      (agr (sh p (cells t)) (fun q => cfg t (q - p)) σ * zw (R \ sh p (cells t)) σ)).sum := by
  trans ((trees 3).map fun t => if Has R σ p t then zw R σ else 0).sum
  --> ⊢ zw R σ = (List.map (fun t => if Has R σ p t then zw R σ else 0) (trees 3)).sum
  · by_cases h : zw R σ = 0
    --> h : zw R σ = 0
    · simp [h]
    --> h : ¬zw R σ = 0
    · simp [List.sum_map_ite, ← List.countP_eq_length_filter, count_trees h hp]
  --> ⊢ (List.map (fun t => if Has R σ p t then zw R σ else 0) (trees 3)).sum = …
  refine congrArg _ (List.map_congr_left fun t ht => ?_)
  --> t : Patch;  ht : t ∈ trees 3  ⊢ (if Has R σ p t then zw R σ else 0) = …
  by_cases h : Has R σ p t
  --> h : Has R σ p t
  · obtain ⟨h1, h2⟩ := (has_iff ht).1 h
    --> h1 : sh p (cells t) ⊆ R;  h2 : ∀ q ∈ sh p (cells t), σ q = cfg t (q - p)
    rw [if_pos h, if_pos h1, agr, if_pos h2, zw_has ht h, one_mul]
  --> h : ¬Has R σ p t
  · rw [if_neg h, agr]
    --> ⊢ 0 = … * ((if ∀ p_1 ∈ sh p (cells t), σ p_1 = cfg t (p_1 - p) then 1 else 0) * zw (R \ sh p (cells t)) σ)
    split_ifs with h1 h2 <;> first | exact (h ((has_iff ht).2 ⟨h1, h2⟩)).elim | simp

theorem Ex_zw (R) : Ex (zw R) = #(tilings R) / 20 ^ #R := by
  induction R using Finset.strongInduction with | H R ih =>
  --> ih : ∀ t ⊂ R, Ex (zw t) = ↑(#(tilings t)) / 20 ^ #t
  obtain rfl | ⟨p, hp⟩ := R.eq_empty_or_nonempty
  --> ih : ∀ t ⊂ ∅, Ex (zw t) = ↑(#(tilings t)) / 20 ^ #t  ⊢ Ex (zw ∅) = ↑(#(tilings ∅)) / 20 ^ #∅
  · unfold zw; /-> ⊢ (Ex fun σ => ∏ p ∈ ∅, ∏ d, ↑(zeN ∅ σ p d) / 2) = ↑(#(tilings ∅)) / 20 ^ #∅ -/ simp [tilings_empty]
  --> p : Site;  hp : p ∈ R
  have h1 := trees_wt
  --> h1 : ∀ P ∈ animals 3, (List.map (fun t => if cells t = P then wtN t else 0) (trees 3)).sum = 2 ^ 16
  have h2 := fun t ht => (trees_ok t ht).1
  --> h2 : ∀ t ∈ trees 3, cells t ∈ animals 3
  rw [funext (zw_rec hp), tilings_rec hp]
  --> ⊢ (Ex fun x => (List.map (fun t => (if sh p (cells t) ⊆ R then ↑(wtN t) / 2 ^ 16 else 0) * (agr (sh p (cells t)) (fun q => cfg t (q - p)) x * zw (R \ sh p (cells t)) x)) (trees 3)).sum) = ↑(∑ P ∈ animals 3, if sh p P ⊆ R then #(tilings (R \ sh p P)) else 0) / 20 ^ #R
  generalize trees 3 = l at *
  --> l : List Patch
  --> h1 : ∀ P ∈ animals 3, (List.map (fun t => if cells t = P then wtN t else 0) l).sum = 2 ^ 16
  --> h2 : ∀ t ∈ l, cells t ∈ animals 3  ⊢ (Ex fun x => (List.map … l).sum) = …
  simp only [← Fin.sum_univ_fun_getElem] at h1 ⊢
  --> h1 : ∀ P ∈ animals 3, (∑ i, if cells l[↑i] = P then wtN l[↑i] else 0) = 2 ^ 16
  --> ⊢ (Ex fun x => ∑ i, (if sh p (cells l[↑i]) ⊆ R then ↑(wtN l[↑i]) / 2 ^ 16 else 0) * (agr (sh p (cells l[↑i])) (fun q => cfg l[↑i] (q - p)) x * zw (R \ sh p (cells l[↑i])) x)) = …
  rw [Ex_sum]
  swap
  --> ⊢ ∀ i ∈ univ, ∃ R_1, Dep (fun x => …) R_1
  · exact fun i _ => ⟨_, Dep.mul (fun _ _ _ => rfl)
      (((dep_agr _ _).mono subset_union_left).mul ((dep_zw _).mono subset_union_right))⟩
  --> ⊢ (∑ i, Ex fun x => …) = …
  set f := fun P => ((if sh p P ⊆ R then #(tilings (R \ sh p P)) else 0 : ℕ) : ℝ) / 20 ^ #R with hf
  trans ∑ i : Fin l.length, ∑ P ∈ animals 3,
    (if cells l[i.1] = P then wtN l[i.1] else 0 : ℕ) * (f P / 2 ^ 16)
  --> ⊢ … = ∑ i, ∑ P ∈ animals 3, ↑(if cells l[↑i] = P then wtN l[↑i] else 0) * (f P / 2 ^ 16)
  · refine sum_congr rfl fun i _ => ?_
    --> i : Fin l.length;  x✝ : i ∈ univ
    --> ⊢ (Ex fun x => (if sh p (cells l[↑i]) ⊆ R then ↑(wtN l[↑i]) / 2 ^ 16 else 0) * (agr (sh p (cells l[↑i])) (fun q => cfg l[↑i] (q - p)) x * zw (R \ sh p (cells l[↑i])) x)) = ∑ P ∈ animals 3, ↑(if cells l[↑i] = P then wtN l[↑i] else 0) * (f P / 2 ^ 16)
    have m := h2 l[i.1] (by simp)
    --> m : cells l[↑i] ∈ animals 3
    generalize l[i.1] = t at m
    --> t : Patch;  m : cells t ∈ animals 3
    --> ⊢ (Ex fun x => (if sh p (cells t) ⊆ R then ↑(wtN t) / 2 ^ 16 else 0) * (agr (sh p (cells t)) (fun q => cfg t (q - p)) x * zw (R \ sh p (cells t)) x)) = ∑ P ∈ animals 3, ↑(if cells t = P then wtN t else 0) * (f P / 2 ^ 16)
    rw [sum_eq_single_of_mem _ m (by intro P _ h; simp [h.symm]), Ex_const_mul, hf]
    --> ⊢ (… * Ex fun x => … * zw (R \ sh p (cells t)) x) = ↑(if cells t = cells t then wtN t else 0) * ((fun P => ↑(if sh p P ⊆ R then #(tilings (R \ sh p P)) else 0) / 20 ^ #R) (cells t) / 2 ^ 16)
    by_cases h : sh p (cells t) ⊆ R
    --> h : sh p (cells t) ⊆ R
    · rw [Ex_mul (dep_agr _ _) (dep_zw _) disjoint_sdiff, Ex_agr,
        ih _ (sdiff_ssubset h ⟨p, by simpa [mem_sh] using (animals_sound p m).1⟩),
        ← card_sdiff_add_card_eq_card h]
      --> ⊢ … * (1 / 20 ^ #(sh p (cells t)) * (↑(#(tilings (R \ sh p (cells t)))) / 20 ^ #(R \ sh p (cells t)))) = … * ((fun P => … / 20 ^ (#(R \ sh p (cells t)) + #(sh p (cells t)))) (cells t) / 2 ^ 16)
      simp only [h, if_true]
      --> ⊢ ↑(wtN t) / 2 ^ 16 * … = ↑(wtN t) * (↑(#(tilings (R \ sh p (cells t)))) / … / 2 ^ 16)
      ring
    --> h : ¬sh p (cells t) ⊆ R
    · simp [h]
  --> ⊢ ∑ i, ∑ P ∈ animals 3, ↑(if cells l[↑i] = P then wtN l[↑i] else 0) * (f P / 2 ^ 16) = …
  rw [sum_comm, Nat.cast_sum, sum_div]
  --> ⊢ ∑ y ∈ animals 3, ∑ x, ↑(if cells l[↑x] = y then wtN l[↑x] else 0) * (f y / 2 ^ 16) = ∑ i ∈ animals 3, ↑(if sh p i ⊆ R then #(tilings (R \ sh p i)) else 0) / 20 ^ #R
  refine sum_congr rfl fun P hP => ?_
  --> P : Finset Site;  hP : P ∈ animals 3
  --> ⊢ ∑ x, ↑(if cells l[↑x] = P then wtN l[↑x] else 0) * (f P / 2 ^ 16) = ↑(if sh p P ⊆ R then #(tilings (R \ sh p P)) else 0) / 20 ^ #R
  rw [← sum_mul, ← Nat.cast_sum, h1 P hP, hf]
  --> ⊢ ↑(2 ^ 16) * ((fun P => …) P / 2 ^ 16) = ↑(if sh p P ⊆ R then #(tilings (R \ sh p P)) else 0) / 20 ^ #R
  ring

end Tet

end

section -- A.Heal


/-! Any configuration on a square extends to a slightly larger square with nothing crossing its boundary. -/

namespace Tet
open Problem Finset

def OkCell (l b r t : Fin 4) : Prop := l.val + b.val + (-r).val + (-t).val = 3

instance decOkCell (l b r t) : Decidable (OkCell l b r t) := by unfold OkCell; /-> ⊢ Decidable (↑l + ↑b + ↑(-r) + ↑(-t) = 3) -/ infer_instance

def wire (q : Fin 4) (y : ℕ) : Fin 4 := if y = 5 then q else 0

def gmid (q a b : Fin 4) (y : ℕ) : Fin 4 := Fin.ofNat 4 ([4095, 801, 2045, 2184, 802, 2046, 2112,
  4092, 2047, 2176, 4080, 784, 2180, 4084, 800, 2044, 1023, 33, 3069, 3208, 34, 3070, 3136, 1020,
  3071, 3200, 1008, 16, 3204, 1012, 32, 3068, 255, 49, 4093, 136, 50, 4094, 64, 252, 4095, 128, 240,
  32, 132, 244, 48, 4092, 511, 545, 1021, 200, 546, 1022, 128, 508, 1023, 192, 496, 528, 196, 500,
  544, 1020].getD (16 * q.val + 4 * a.val + b.val) 0 / 4 ^ y)

def gcol (L R : ℕ → Fin 4) (a : Fin 4) : ℕ → Fin 4
  | 0 => a
  | y + 1 => gcol L R a y + L y - R y + 1

lemma gadget : ∀ q a b, gcol (wire q) (gmid q a b) a 6 = 0 ∧
    gcol (gmid q a b) (wire (q + a + b)) b 6 = 0 ∧ ∀ y < 6,
    OkCell (wire q y) (gcol (wire q) (gmid q a b) a y) (gmid q a b y)
      (gcol (wire q) (gmid q a b) a (y + 1)) ∧
    OkCell (gmid q a b y) (gcol (gmid q a b) (wire (q + a + b)) b y) (wire (q + a + b) y)
      (gcol (gmid q a b) (wire (q + a + b)) b (y + 1)) := by
  decide +kernel

def carry (a : ℕ → Fin 4) : ℕ → Fin 4
  | 0 => 0
  | k + 1 => carry a k + a (2 * k) + a (2 * k + 1)

lemma heal_strip (a : ℕ → Fin 4) : ∃ H V : ℕ → ℕ → Fin 4,
    (∀ x, ∀ y < 6, OkCell (H x y) (V x y) (H (x + 1) y) (V x (y + 1))) ∧
    (∀ x, V x 0 = a x) ∧ (∀ x, V x 6 = 0) ∧ ∀ x y, x = 0 ∨ x % 2 = 0 ∧ y ≠ 5 → H x y = 0 := by
  let H (x : ℕ) := if x % 2 = 0 then wire (carry a (x / 2)) else gmid (carry a (x / 2)) (a (x - 1)) (a x)
  have h0 (k) : H (2 * k) = wire (carry a k) := by simp [H]
  have h1 (k) : H (2 * k + 1) = gmid (carry a k) (a (2 * k)) (a (2 * k + 1)) := by
    simp [H, Nat.mul_add_div]
  have h2 (k) : H (2 * k + 1 + 1) = wire (carry a k + a (2 * k) + a (2 * k + 1)) := h0 (k + 1)
  have g (k) := gadget (carry a k) (a (2 * k)) (a (2 * k + 1))
  simp only [← h0, ← h1, ← h2] at g
  refine ⟨H, fun x => gcol (H x) (H (x + 1)) (a x), fun x y hy => ?_, fun x => rfl, fun x => ?_, ?_⟩
  --> x y : ℕ;  hy : y < 6
  --> ⊢ OkCell (H x y) ((fun x => gcol (H x) (H (x + 1)) (a x)) x y) (H (x + 1) y) ((fun x => gcol (H x) (H (x + 1)) (a x)) x (y + 1))
  · obtain ⟨k, rfl | rfl⟩ := Nat.even_or_odd' x
    --> k : ℕ  ⊢ OkCell (H (2 * k) y) (… (2 * k) y) (H (2 * k + 1) y) (… (2 * k) (y + 1))
    exacts [((g k).2.2 y hy).1, ((g k).2.2 y hy).2]
  --> x : ℕ  ⊢ (fun x => gcol (H x) (H (x + 1)) (a x)) x 6 = 0
  · obtain ⟨k, rfl | rfl⟩ := Nat.even_or_odd' x
    --> k : ℕ  ⊢ (fun x => gcol (H x) (H (x + 1)) (a x)) (2 * k) 6 = 0
    exacts [(g k).1, (g k).2.1]
  --> ⊢ ∀ (x y : ℕ), x = 0 ∨ x % 2 = 0 ∧ y ≠ 5 → H x y = 0
  · rintro x y (h | h) <;> simp [H, h, wire, carry]

abbrev Flow := ℤ → ℤ → Fin 4

def OkBox (H V : Flow) (x0 x1 y0 y1 : ℤ) : Prop :=
  ∀ x y, x0 ≤ x ∧ x < x1 ∧ y0 ≤ y ∧ y < y1 → OkCell (H x y) (V x y) (H (x + 1) y) (V x (y + 1))

lemma OkBox.top {H V x0 x1 y0 y1} (h : OkBox H V x0 x1 y0 y1) (he : (x1 - x0) % 2 = 0) :
    ∃ H' V', OkBox H' V' x0 x1 y0 (y1 + 6) ∧ (∀ x y, y < y1 → H' x y = H x y) ∧
      (∀ x y, y ≤ y1 → V' x y = V x y) ∧ (∀ x y, y = y1 + 6 → V' x y = 0) ∧
      ∀ x y, y1 ≤ y ∧ (x = x0 ∨ x = x1 ∧ y ≠ y1 + 5) → H' x y = 0 := by
  obtain ⟨A, B, h1, h2, h3, h4⟩ := heal_strip fun i => V (x0 + i) y1
  --> A B : ℕ → ℕ → Fin 4;  h1 : ∀ (x y : ℕ), y < 6 → OkCell (A x y) (B x y) (A (x + 1) y) (B x (y + 1))
  --> h2 : ∀ (x : ℕ), B x 0 = V (x0 + ↑x) y1;  h3 : ∀ (x : ℕ), B x 6 = 0
  --> h4 : ∀ (x y : ℕ), x = 0 ∨ x % 2 = 0 ∧ y ≠ 5 → A x y = 0
  refine ⟨fun x y => if y < y1 then H x y else A (x - x0).toNat (y - y1).toNat,
    fun x y => if y ≤ y1 then V x y else B (x - x0).toNat (y - y1).toNat,
    fun x y k => ?_, fun x y k => if_pos k, fun x y k => if_pos k, by simp [h3],
    fun x y k => (if_neg (by omega)).trans (h4 _ _ (by omega))⟩
  --> x y : ℤ;  k : x0 ≤ x ∧ x < x1 ∧ y0 ≤ y ∧ y < y1 + 6
  --> ⊢ OkCell ((fun x y => if y < y1 then H x y else A (x - x0).toNat (y - y1).toNat) x y) ((fun x y => if y ≤ y1 then V x y else B (x - x0).toNat (y - y1).toNat) x y) ((fun x y => if y < y1 then H x y else A (x - x0).toNat (y - y1).toNat) (x + 1) y) ((fun x y => if y ≤ y1 then V x y else B (x - x0).toNat (y - y1).toNat) x (y + 1))
  by_cases hy : y < y1
  --> hy : y < y1
  · simpa [hy, hy.le] using h x y (by omega)
  --> hy : ¬y < y1
  obtain ⟨i, rfl⟩ := Int.le.dest k.1
  --> i : ℕ;  k : x0 ≤ x0 + ↑i ∧ x0 + ↑i < x1 ∧ y0 ≤ y ∧ y < y1 + 6
  --> ⊢ OkCell (… (x0 + ↑i) y) (… (x0 + ↑i) y) (… (x0 + ↑i + 1) y) (… (x0 + ↑i) (y + 1))
  obtain ⟨j, rfl⟩ := Int.le.dest (not_lt.1 hy)
  --> j : ℕ;  hy : ¬y1 + ↑j < y1;  k : x0 ≤ x0 + ↑i ∧ x0 + ↑i < x1 ∧ y0 ≤ y1 + ↑j ∧ y1 + ↑j < y1 + 6
  --> ⊢ OkCell (… (x0 + ↑i) (y1 + ↑j)) (… (x0 + ↑i) (y1 + ↑j)) (… (x0 + ↑i + 1) (y1 + ↑j)) (… (x0 + ↑i) (y1 + ↑j + 1))
  convert h1 i j (by omega) using 1 <;> dsimp only <;> split_ifs <;> try omega
  --> ⊢ A (x0 + ↑i - x0).toNat (y1 + ↑j - y1).toNat = A i j
  · congr 1 <;> omega
  --> h✝ : y1 + ↑j ≤ y1  ⊢ V (x0 + ↑i) (y1 + ↑j) = B i j
  · obtain rfl : j = 0 := by omega
    --> ⊢ V (x0 + ↑i) (y1 + ↑0) = B i 0
    simp [h2]
  --> h✝ : ¬y1 + ↑j ≤ y1  ⊢ B (x0 + ↑i - x0).toNat (y1 + ↑j - y1).toNat = B i j
  all_goals congr 1 <;> omega

lemma OkBox.rot {H V x0 x1 y0 y1} (h : OkBox H V x0 x1 y0 y1) :
    OkBox (fun x y => -V y (-x)) (fun x y => H y (-1 - x)) (-y1) (-y0) x0 x1 := by
  intro x y k
  --> x y : ℤ;  k : -y1 ≤ x ∧ x < -y0 ∧ x0 ≤ y ∧ y < x1
  --> ⊢ OkCell ((fun x y => -V y (-x)) x y) ((fun x y => H y (-1 - x)) x y) ((fun x y => -V y (-x)) (x + 1) y) ((fun x y => H y (-1 - x)) x (y + 1))
  have := h y (-1 - x) (by omega)
  --> this : OkCell (H y (-1 - x)) (V y (-1 - x)) (H (y + 1) (-1 - x)) (V y (-1 - x + 1))
  simp only [OkCell, neg_neg, show -1 - x + 1 = -x by ring, show -(x + 1) = -1 - x by ring] at this ⊢
  --> this : ↑(H y (-1 - x)) + ↑(V y (-1 - x)) + ↑(-H (y + 1) (-1 - x)) + ↑(-V y (-x)) = 3
  --> ⊢ ↑(-V y (-x)) + ↑(H y (-1 - x)) + ↑(V y (-1 - x)) + ↑(-H (y + 1) (-1 - x)) = 3
  omega

lemma OkBox.conserve {H V a} {n : ℕ} (h : OkBox H V a (a + n) a (a + n)) :
    ∑ y ∈ range n, (H (a + n) (a + y) - H a (a + y)) +
      ∑ x ∈ range n, (V (a + x) (a + n) - V (a + x) a) = n • n • 1 := by
  have tel (f : ℤ → Fin 4) : f (a + n) - f a = ∑ i ∈ range n, (f (a + i + 1) - f (a + i)) := by
    simpa [add_assoc] using (sum_range_sub (fun i => f (a + i)) n).symm
  have loc : ∀ l b r t, OkCell l b r t → r - l + (t - b) = 1 := by decide +kernel
  rw [sum_congr rfl fun (y : ℕ) _ => tel (H · (a + y)), sum_congr rfl fun (x : ℕ) _ => tel (V (a + x)),
    sum_comm]
  --> ⊢ ∑ y ∈ range n, ∑ x ∈ range n, (H (a + ↑y + 1) (a + ↑x) - H (a + ↑y) (a + ↑x)) + ∑ x ∈ range n, ∑ i ∈ range n, (V (a + ↑x) (a + ↑i + 1) - V (a + ↑x) (a + ↑i)) = n • n • 1
  simp only [← sum_add_distrib]
  --> ⊢ ∑ x ∈ range n, ∑ x_1 ∈ range n, (H (a + ↑x + 1) (a + ↑x_1) - H (a + ↑x) (a + ↑x_1) + (V (a + ↑x) (a + ↑x_1 + 1) - V (a + ↑x) (a + ↑x_1))) = n • n • 1
  rw [sum_congr rfl fun (x : ℕ) hx => sum_congr rfl fun (y : ℕ) hy =>
    loc _ _ _ _ (h (a + x) (a + y) (by grind))]
  --> ⊢ ∑ x ∈ range n, ∑ y ∈ range n, 1 = n • n • 1
  simp

lemma OkBox.heal {H V} {n : ℕ} (h : OkBox H V 0 n 0 n) (hn : n % 4 = 0) :
    ∃ H' V', OkBox H' V' (-6) (n + 6) (-6) (n + 6) ∧
      (∀ x y : ℤ, 0 ≤ x ∧ x ≤ n ∧ 0 ≤ y ∧ y < n → H' x y = H x y ∧ V' y x = V y x) ∧
      ∀ x y : ℤ, (x = -6 ∨ x = n + 6) ∧ -6 ≤ y ∧ y < n + 6 → H' x y = 0 ∧ V' y x = 0 := by
  obtain ⟨H1, V1, o1, a1, b1, c1, d1⟩ := h.top (by omega)
  --> H1 V1 : Flow;  o1 : OkBox H1 V1 0 (↑n) 0 (↑n + 6);  a1 : ∀ (x y : ℤ), y < ↑n → H1 x y = H x y
  --> b1 : ∀ (x y : ℤ), y ≤ ↑n → V1 x y = V x y;  c1 : ∀ (x y : ℤ), y = ↑n + 6 → V1 x y = 0
  --> d1 : ∀ (x y : ℤ), ↑n ≤ y ∧ (x = 0 ∨ x = ↑n ∧ y ≠ ↑n + 5) → H1 x y = 0
  obtain ⟨H2, V2, o2, a2, b2, c2, d2⟩ := o1.rot.top (by omega)
  --> H2 V2 : Flow;  o2 : OkBox H2 V2 (-(↑n + 6)) (-0) 0 (↑n + 6)
  --> a2 : ∀ (x y : ℤ), y < ↑n → H2 x y = -V1 y (-x);  b2 : ∀ (x y : ℤ), y ≤ ↑n → V2 x y = H1 y (-1 - x)
  --> c2 : ∀ (x y : ℤ), y = ↑n + 6 → V2 x y = 0
  --> d2 : ∀ (x y : ℤ), ↑n ≤ y ∧ (x = -(↑n + 6) ∨ x = -0 ∧ y ≠ ↑n + 5) → H2 x y = 0
  obtain ⟨H3, V3, o3, a3, b3, c3, d3⟩ := o2.rot.top (by omega)
  --> H3 V3 : Flow;  o3 : OkBox H3 V3 (-(↑n + 6)) (-0) (-(↑n + 6)) (-0 + 6)
  --> a3 : ∀ (x y : ℤ), y < -0 → H3 x y = -V2 y (-x);  b3 : ∀ (x y : ℤ), y ≤ -0 → V3 x y = H2 y (-1 - x)
  --> c3 : ∀ (x y : ℤ), y = -0 + 6 → V3 x y = 0
  --> d3 : ∀ (x y : ℤ), -0 ≤ y ∧ (x = -(↑n + 6) ∨ x = -0 ∧ y ≠ -0 + 5) → H3 x y = 0
  obtain ⟨H4, V4, o4, a4, b4, c4, d4⟩ := o3.rot.top (by omega)
  --> H4 V4 : Flow;  o4 : OkBox H4 V4 (-(-0 + 6)) (- -(↑n + 6)) (-(↑n + 6)) (-0 + 6)
  --> a4 : ∀ (x y : ℤ), y < -0 → H4 x y = -V3 y (-x);  b4 : ∀ (x y : ℤ), y ≤ -0 → V4 x y = H3 y (-1 - x)
  --> c4 : ∀ (x y : ℤ), y = -0 + 6 → V4 x y = 0
  --> d4 : ∀ (x y : ℤ), -0 ≤ y ∧ (x = -(-0 + 6) ∨ x = - -(↑n + 6) ∧ y ≠ -0 + 5) → H4 x y = 0
  obtain ⟨H', V', o, e, u, v⟩ : ∃ H' V', OkBox H' V' (-6) (n + 6) (-6) (n + 6) ∧
      (∀ x y : ℤ, 0 ≤ x ∧ x ≤ n ∧ 0 ≤ y ∧ y < n → H' x y = H x y ∧ V' y x = V y x) ∧
      (∀ x y : ℤ, (x = -6 ∨ x = n + 6) ∧ -6 ≤ y ∧ y < n + 6 → H' x y = 0) ∧
      ∀ x y : ℤ, (x = -6 ∨ x = n + 6 ∧ y ≠ -6) ∧ -6 ≤ y ∧ y < n + 6 → V' y x = 0 := by
    refine ⟨_, _, fun x y k => o4.rot x y (by omega), fun x y k => ?_, fun x y k => ?_, fun x y k => ?_⟩
    --> x y : ℤ;  k : 0 ≤ x ∧ x ≤ ↑n ∧ 0 ≤ y ∧ y < ↑n  ⊢ -V4 y (-x) = H x y ∧ H4 x (-1 - y) = V y x
    · simp (disch := omega) [a4, b4, a3, b3, a2, b2, a1, b1]
    --> x y : ℤ;  k : (x = -6 ∨ x = ↑n + 6) ∧ -6 ≤ y ∧ y < ↑n + 6  ⊢ -V4 y (-x) = 0
    all_goals
      obtain ⟨k | k, k'⟩ := k <;> obtain _ | _ | _ := (by omega : y < 0 ∨ 0 ≤ y ∧ y < n ∨ n ≤ y) <;>
      simp (disch := omega) only [a4, b4, c4, d4, a3, b3, c3, d3, a2, b2, c2, d2, a1, b1, c1, d1, neg_zero]
  clear * - o e u v hn
  have c := OkBox.conserve (a := -6) (n := n + 11 + 1) fun x y k => o x y (by omega)
  --> c : ∑ y ∈ range (n + 11 + 1), (H' (-6 + ↑(n + 11 + 1)) (-6 + ↑y) - H' (-6) (-6 + ↑y)) + ∑ x ∈ range (n + 11 + 1), (V' (-6 + ↑x) (-6 + ↑(n + 11 + 1)) - V' (-6 + ↑x) (-6)) = (n + 11 + 1) • (n + 11 + 1) • 1
  rw [sum_eq_zero fun y hy => by rw [u, u] <;> grind, sum_range_succ',
    sum_eq_zero fun y hy => by rw [v, v] <;> grind, v (-6) _ (by omega), ← Nat.div_mul_cancel
      (show 4 ∣ n + 11 + 1 by omega), mul_smul _ 4 1, show 4 • (1 : Fin 4) = 0 from rfl] at c
  --> c : 0 + (0 + (V' (-6 + ↑0) (-6 + ↑((n + 11 + 1) / 4 * 4)) - 0)) = ((n + 11 + 1) / 4 * 4) • ((n + 11 + 1) / 4) • 0
  simp only [smul_zero, zero_add, sub_zero] at c
  --> c : V' (-6 + ↑0) (-6 + ↑((n + 11 + 1) / 4 * 4)) = 0
  refine ⟨H', V', o, e, fun x y k => ⟨u x y k, ?_⟩⟩
  --> x y : ℤ;  k : (x = -6 ∨ x = ↑n + 6) ∧ -6 ≤ y ∧ y < ↑n + 6  ⊢ V' y x = 0
  by_cases z : x = n + 6 ∧ y = -6
  --> z : x = ↑n + 6 ∧ y = -6
  · rw [← c]; /-> ⊢ V' y x = V' (-6 + ↑0) (-6 + ↑((n + 11 + 1) / 4 * 4)) -/ congr 1 <;> omega
  --> z : ¬(x = ↑n + 6 ∧ y = -6)
  · exact v x y (by omega)

lemma sz_ok : ∀ c, OkCell (sz c 2) (sz c 3) (-sz c 0) (-sz c 1) := by decide +kernel

def mkSt (l b r t : Fin 4) : St :=
  ((List.finRange 20).find? fun c => sz c 2 = l ∧ sz c 3 = b ∧ sz c 0 = -r ∧ sz c 1 = -t).getD 0

lemma mkSt_sz : ∀ c, mkSt (sz c 2) (sz c 3) (-sz c 0) (-sz c 1) = c := by decide +kernel

lemma sz_mkSt : ∀ l b r t, OkCell l b r t → ∀ d, sz (mkSt l b r t) d = ![-r, -t, l, b] d := by
  decide +kernel

lemma mem_square {n p} : p ∈ square n ↔ 0 ≤ p.1 ∧ p.1 < n ∧ 0 ≤ p.2 ∧ p.2 < n := by
  simp [square, and_assoc]

@[simp] lemma card_square (n) : #(square n) = n * n := by simp [square]

lemma fw_ne {R σ} : fw R σ ≠ 0 ↔ ∀ p ∈ R, ∀ d, p + vec d ∈ R → Fits d (σ p) (σ (p + vec d)) := by
  simp only [fw, prod_ne_zero_iff, mem_univ, true_implies]
  --> ⊢ (∀ a ∈ R, ∀ (a_2 : Fin 4), fe R σ a a_2 ≠ 0) ↔ …
  refine forall₃_congr fun p _ d => ?_
  --> p : Site;  x✝ : p ∈ R;  d : Fin 4  ⊢ fe R σ p d ≠ 0 ↔ p + vec d ∈ R → Fits d (σ p) (σ (p + vec d))
  by_cases h : p + vec d ∈ R <;> simp [fe, h, ← gN_ne]

theorem heal {n τ} (hn : n % 4 = 0) (h : fw (square n) τ ≠ 0) : ∃ σ : Cfg,
    (∀ p ∈ square n, σ p = τ p) ∧
    ∀ p ∈ sh (-6, -6) (square (n + 12)), ∀ d, zeN (sh (-6, -6) (square (n + 12))) σ p d ≠ 0 := by
  let H : Flow := fun x y => if x < n then sz (τ (x, y)) 2 else -sz (τ (x - 1, y)) 0
  let V : Flow := fun x y => if y < n then sz (τ (x, y)) 3 else -sz (τ (x, y - 1)) 1
  have e (x y : ℤ) (k : 0 ≤ x ∧ x < n ∧ 0 ≤ y ∧ y < n) : H x y = sz (τ (x, y)) 2 ∧
      V x y = sz (τ (x, y)) 3 ∧ H (x + 1) y = -sz (τ (x, y)) 0 ∧ V x (y + 1) = -sz (τ (x, y)) 1 := by
    have f := fw_ne.1 h (x, y) (mem_square.2 k)
    --> f : ∀ (d : Fin 4), (x, y) + vec d ∈ square n → Fits d (τ (x, y)) (τ ((x, y) + vec d))
    refine ⟨if_pos k.2.1, if_pos k.2.2.2, ?_, ?_⟩ <;> simp only [H, V] <;> split_ifs <;> try simp
    --> h✝ : x + 1 < ↑n  ⊢ sz (τ (x + 1, y)) 2 = -sz (τ (x, y)) 0
    · rw [f 0 (by simp [mem_square, vec]; omega)]; /-> ⊢ sz (τ (x + 1, y)) 2 = - -sz (τ ((x, y) + vec 0)) (0 + 2) -/ simp [vec]
    --> h✝ : y + 1 < ↑n  ⊢ sz (τ (x, y + 1)) 3 = -sz (τ (x, y)) 1
    · rw [f 1 (by simp [mem_square, vec]; omega)]; /-> ⊢ sz (τ (x, y + 1)) 3 = - -sz (τ ((x, y) + vec 1)) (1 + 2) -/ simp [vec]
  clear_value H V
  obtain ⟨H', V', o, a, z⟩ := OkBox.heal (H := H) (V := V)
    (fun x y k => by simp only [e x y k, sz_ok]) hn
  --> H' V' : Flow;  o : OkBox H' V' (-6) (↑n + 6) (-6) (↑n + 6)
  --> a : ∀ (x y : ℤ), 0 ≤ x ∧ x ≤ ↑n ∧ 0 ≤ y ∧ y < ↑n → H' x y = H x y ∧ V' y x = V y x
  --> z : ∀ (x y : ℤ), (x = -6 ∨ x = ↑n + 6) ∧ -6 ≤ y ∧ y < ↑n + 6 → H' x y = 0 ∧ V' y x = 0
  refine ⟨fun p => mkSt (H' p.1 p.2) (V' p.1 p.2) (H' (p.1 + 1) p.2) (V' p.1 (p.2 + 1)), ?_, ?_⟩
  --> ⊢ ∀ p ∈ square n, (fun p => mkSt (H' p.1 p.2) (V' p.1 p.2) (H' (p.1 + 1) p.2) (V' p.1 (p.2 + 1))) p = τ p
  · rintro ⟨x, y⟩ k
    --> x y : ℤ;  k : (x, y) ∈ square n
    --> ⊢ (fun p => mkSt (H' p.1 p.2) (V' p.1 p.2) (H' (p.1 + 1) p.2) (V' p.1 (p.2 + 1))) (x, y) = τ (x, y)
    simp only [mem_square] at k
    --> k : 0 ≤ x ∧ x < ↑n ∧ 0 ≤ y ∧ y < ↑n
    simp only [(a x y (by omega)).1, (a (x + 1) y (by omega)).1, (a y x (by omega)).2,
      (a (y + 1) x (by omega)).2, e x y k, mkSt_sz]
  --> ⊢ ∀ p ∈ sh (-6, -6) (square (n + 12)), ∀ (d : Fin 4), zeN (sh (-6, -6) (square (n + 12))) (fun p => mkSt (H' p.1 p.2) (V' p.1 p.2) (H' (p.1 + 1) p.2) (V' p.1 (p.2 + 1))) p d ≠ 0
  rintro ⟨x, y⟩ k d
  --> x y : ℤ;  k : (x, y) ∈ sh (-6, -6) (square (n + 12));  d : Fin 4
  --> ⊢ zeN (sh (-6, -6) (square (n + 12))) … (x, y) d ≠ 0
  have s (x y k) := sz_mkSt _ _ _ _ (o x y k)
  --> s : ∀ (x y : ℤ), -6 ≤ x ∧ x < ↑n + 6 ∧ -6 ≤ y ∧ y < ↑n + 6 → ∀ (d : Fin 4), sz (mkSt (H' x y) (V' x y) (H' (x + 1) y) (V' x (y + 1))) d = ![-H' (x + 1) y, -V' x (y + 1), H' x y, V' x y] d
  have z1 (x y k) := (z x y k).1
  --> z1 : ∀ (x y : ℤ), (x = -6 ∨ x = ↑n + 6) ∧ -6 ≤ y ∧ y < ↑n + 6 → H' x y = 0
  have z2 (x y k) := (z x y k).2
  --> z2 : ∀ (x y : ℤ), (x = -6 ∨ x = ↑n + 6) ∧ -6 ≤ y ∧ y < ↑n + 6 → V' y x = 0
  unfold zeN
  --> ⊢ (if (x, y) + vec d ∈ sh (-6, -6) (square (n + 12)) then gN d (… (x, y)) ((fun p => mkSt (H' p.1 p.2) (V' p.1 p.2) (H' (p.1 + 1) p.2) (V' p.1 (p.2 + 1))) ((x, y) + vec d)) else if sz ((fun p => mkSt (H' p.1 p.2) (V' p.1 p.2) (H' (p.1 + 1) p.2) (V' p.1 (p.2 + 1))) (x, y)) d = 0 then 2 else 0) ≠ 0
  split <;> rename_i k' <;> simp only [gN_ne, Fits, ite_ne_right_iff] <;> fin_cases d <;>
    simp only [mem_sh, mem_square, vec, Prod.mk_add_mk, Prod.mk_sub_mk] at k k' ⊢ <;>
    simp (disch := omega) only [s] <;> simp (disch := omega) [z1, z2]

theorem heal_Ex {n} (hn : n % 4 = 2) : Ex (fw (square (n + 2))) ≤
    320 ^ (28 * n + 196) * Ex (zw (square (n + 14))) := by
  set R := sh (-6, -6) (square (n + 2 + 12)) with hR
  set I := sh (1, 1) (square n) with hI
  have s1 : I ⊆ square (n + 2) := fun p => by simp [hI, mem_sh, mem_square]; /-> p : Site  ⊢ 1 ≤ p.1 → p.1 ≤ ↑n → 1 ≤ p.2 → p.2 ≤ ↑n → 0 ≤ p.1 ∧ p.1 < ↑n + 2 ∧ 0 ≤ p.2 ∧ p.2 < ↑n + 2 -/ omega
  have s2 : square (n + 2) ⊆ R := fun p => by simp [hR, mem_sh, mem_square]; /-> p : Site  ⊢ 0 ≤ p.1 → p.1 < ↑n + 2 → 0 ≤ p.2 → p.2 < ↑n + 2 → 0 ≤ p.1 + 6 ∧ p.1 + 6 < ↑n + 2 + 12 ∧ 0 ≤ p.2 + 6 ∧ p.2 + 6 < ↑n + 2 + 12 -/ omega
  have s3 (p) (hp : p ∈ I) (d) : p + vec d ∈ square (n + 2) := by
    fin_cases d <;> simp [hI, mem_sh, mem_square, vec] at hp ⊢ <;> omega
  have c : #R = #I + (28 * n + 196) := by simp [hR, hI]; /-> ⊢ (n + 2 + 12) * (n + 2 + 12) = n * n + (28 * n + 196) -/ ring
  generalize 28 * n + 196 = k at *
  --> k : ℕ;  c : #R = #I + k  ⊢ Ex (fw (square (n + 2))) ≤ 320 ^ k * Ex (zw (square (n + 14)))
  have := Ex_le_of_extend (dep_fw _) (G := fun σ => 16 ^ k * zw R σ)
    (.mul (fun _ _ _ => rfl) (dep_zw _)) s2 (fun σ => by positivity [zw_nonneg R σ]) fun τ => by
      --> τ : Cfg  ⊢ ∃ σ, (∀ p ∈ square (n + 2), σ p = τ p) ∧ fw (square (n + 2)) τ ≤ 16 ^ k * zw R σ
      by_cases h : fw (square (n + 2)) τ = 0
      --> h : fw (square (n + 2)) τ = 0
      · exact ⟨τ, by simp, by rw [h]; /-> ⊢ 0 ≤ 16 ^ k * zw R τ -/ positivity [zw_nonneg R τ]⟩
      --> h : ¬fw (square (n + 2)) τ = 0
      obtain ⟨σ, e, z⟩ := heal (by omega) h
      --> σ : Cfg;  e : ∀ p ∈ square (n + 2), σ p = τ p
      --> z : ∀ p ∈ sh (-6, -6) (square (n + 2 + 12)), ∀ (d : Fin 4), zeN (sh (-6, -6) (square (n + 2 + 12))) σ p d ≠ 0
      refine ⟨σ, e, ?_⟩
      --> ⊢ fw (square (n + 2)) τ ≤ 16 ^ k * zw R σ
      rw [← dep_fw _ _ _ e, fw, zw, ← prod_sdiff s1, ← prod_sdiff (s1.trans s2), ← mul_assoc,
        prod_congr (s₁ := I) (g := fun p => ∏ d, (zeN R σ p d : ℝ) / 2) rfl fun p hp => by
          --> p : Site;  hp : p ∈ I  ⊢ ∏ d, fe (square (n + 2)) σ p d = ∏ d, ↑(zeN R σ p d) / 2
          simp only [fe, zeN, s3 p hp, fun d => s2 (s3 p hp d), if_true]]
      --> ⊢ (∏ x ∈ square (n + 2) \ I, ∏ d, fe (square (n + 2)) σ x d) * ∏ p ∈ I, ∏ d, ↑(zeN R σ p d) / 2 ≤ (16 ^ k * ∏ x ∈ R \ I, ∏ d, ↑(zeN R σ x d) / 2) * ∏ x ∈ I, ∏ d, ↑(zeN R σ x d) / 2
      gcongr ?_ * _
      --> ⊢ ∏ x ∈ square (n + 2) \ I, ∏ d, fe (square (n + 2)) σ x d ≤ 16 ^ k * ∏ x ∈ R \ I, ∏ d, ↑(zeN R σ x d) / 2
      calc _ ≤ 1 := prod_le_one (fun _ _ => prod_nonneg fun _ _ => fe_nonneg ..) fun _ _ =>
            prod_le_one (fun _ _ => fe_nonneg ..) fun _ _ => fe_le_one ..
        _ = 16 ^ k * ∏ p ∈ R \ I, ∏ d : Fin 4, (1 : ℝ) / 2 := by
          norm_num [card_sdiff_of_subset (s1.trans s2), c, ← mul_pow]
        _ ≤ _ := by
          gcongr with p hp d
          --> p : Site;  hp : p ∈ R \ I;  d : Fin 4;  a✝ : d ∈ univ  ⊢ 1 ≤ ↑(zeN R σ p d)
          exact Nat.one_le_cast_iff_ne_zero.2 (z p (mem_sdiff.1 hp).1 d)
  --> this : 20 ^ #(square (n + 2)) * Ex (fw (square (n + 2))) ≤ 20 ^ #R * Ex fun σ => 16 ^ k * zw R σ
  rw [Ex_const_mul, c, hR, funext (zw_sh _ _), Ex_shift (dep_zw _)] at this
  --> this : 20 ^ #(square (n + 2)) * Ex (fw (square (n + 2))) ≤ 20 ^ (#I + k) * (16 ^ k * Ex (zw (square (n + 2 + 12))))
  have p : 0 ≤ Ex (fw (square (n + 2))) := MeasureTheory.integral_nonneg (fw_nonneg _)
  grw [← card_le_card s1] at this
  --> this : 20 ^ #I * Ex (fw (square (n + 2))) ≤ 20 ^ (#I + k) * (16 ^ k * Ex (zw (square (n + 2 + 12))))
  · refine le_of_mul_le_mul_left (this.trans_eq ?_) (by positivity)
    --> ⊢ 20 ^ (#I + k) * (16 ^ k * Ex (zw (square (n + 2 + 12)))) = 20 ^ #I * (320 ^ k * Ex (zw (square (n + 14))))
    rw [show (320 : ℝ) = 20 * 16 by norm_num, mul_pow]
    --> ⊢ … = 20 ^ #I * (20 ^ k * 16 ^ k * Ex (zw (square (n + 14))))
    ring_nf
  --> ⊢ 1 ≤ 20
  · norm_num

end Tet

end

section -- A.Limit



/-! The free energy with free boundary conditions doesn't depend on the shape, and gives `value`. -/

namespace Tet
open Problem Finset Filter Topology

lemma le_Ex_fw (R) : 1 / 20 ^ #R ≤ Ex (fw R) := by
  have k : ∀ x : ZMod 4, ∀ d, gN d (![19, 17, 12, 3] x) (![19, 17, 12, 3] (x + (vec d).1 : ZMod 4)) = 2 := by
    decide +kernel
  convert (dep_fw R).le_Ex (fw_nonneg R) fun p => ![19, 17, 12, 3] (p.1 : ZMod 4)
  --> ⊢ 1 = fw R fun p => ![19, 17, 12, 3] ↑p.1
  simp [fw, fe, k]

lemma Ex_fw_pos (R) : 0 < Ex (fw R) := lt_of_lt_of_le (by positivity) (le_Ex_fw R)

lemma fw_anti {R S} (h : R ⊆ S) (σ) : fw S σ ≤ fw R σ * fw (S \ R) σ := by
  have k {R} (h : R ⊆ S) : ∏ p ∈ R, ∏ d, fe S σ p d ≤ fw R σ :=
    prod_le_prod (fun _ _ => prod_nonneg fun _ _ => fe_nonneg ..) fun p _ =>
      prod_le_prod (fun _ _ => fe_nonneg ..) fun d _ => by
        --> h✝ : R✝ ⊆ S;  p : Site;  x✝¹ : p ∈ R;  d : Fin 4;  x✝ : d ∈ univ  ⊢ fe S σ p d ≤ fe R σ p d
        by_cases m : p + vec d ∈ R
        --> m : p + vec d ∈ R
        · simp [fe, m, h m]
        --> m : p + vec d ∉ R
        · exact (fe_le_one ..).trans (by simp [fe, m])
  rw [fw, ← prod_sdiff h, mul_comm]
  --> ⊢ (∏ x ∈ R, ∏ d, fe S σ x d) * ∏ x ∈ S \ R, ∏ d, fe S σ x d ≤ fw R σ * fw (S \ R) σ
  exact mul_le_mul (k h) (k sdiff_subset)
    (prod_nonneg fun _ _ => prod_nonneg fun _ _ => fe_nonneg ..) (fw_nonneg ..)

noncomputable def cost (R : Finset Site) : ℝ := -Real.log (Ex (fw R))

lemma cost_nonneg (R) : 0 ≤ cost R :=
  neg_nonneg.2 <| Real.log_nonpos (Ex_fw_pos R).le <| (Ex_mono (S := R) (dep_fw R) (fun _ _ _ => rfl)
    fun _ => prod_le_one (fun _ _ => prod_nonneg fun _ _ => fe_nonneg ..) fun _ _ =>
      prod_le_one (fun _ _ => fe_nonneg ..) fun _ _ => fe_le_one ..).trans_eq (Ex_const 1)

lemma cost_le (R) : cost R ≤ Real.log 20 * #R := by
  simpa [cost, neg_le, mul_comm] using Real.log_le_log (by positivity) (le_Ex_fw R)

lemma cost_sh (v R) : cost (sh v R) = cost R := by
  rw [cost, funext (fw_sh v R), Ex_shift (dep_fw R), cost]

lemma cost_sdiff {R S} (h : R ⊆ S) : cost R + cost (S \ R) ≤ cost S := by
  have := Real.log_le_log (Ex_fw_pos S) (Ex_mono (dep_fw S)
    (((dep_fw R).mono h).mul ((dep_fw _).mono sdiff_subset)) (fw_anti h))
  --> this : Real.log (Ex (fw S)) ≤ Real.log (Ex fun σ => fw R σ * fw (S \ R) σ)
  rw [Ex_mul (dep_fw _) (dep_fw _) disjoint_sdiff, Real.log_mul (Ex_fw_pos _).ne' (Ex_fw_pos _).ne'] at this
  --> this : Real.log (Ex (fw S)) ≤ Real.log (Ex (fw R)) + Real.log (Ex (fw (S \ R)))
  unfold cost; /-> ⊢ -Real.log (Ex (fw R)) + -Real.log (Ex (fw (S \ R))) ≤ -Real.log (Ex (fw S)) -/ linarith

lemma cost_pack {F R} (Q : Finset Site) (h : ∀ v ∈ Q, sh v F ⊆ R) (q : Site → Site)
    (hq : ∀ v ∈ Q, ∀ p ∈ sh v F, q p = v) : #Q * cost F ≤ cost R := by
  induction Q using Finset.induction_on generalizing R with
  --> h : ∀ v ∈ ∅, sh v F ⊆ R;  hq : ∀ v ∈ ∅, ∀ p ∈ sh v F, q p = v  ⊢ ↑(#∅) * cost F ≤ cost R
  | empty => simpa using cost_nonneg R
  | insert v Q hv ih =>
    --> v : Site;  hv : v ∉ Q
    --> ih : ∀ {R : Finset Site}, (∀ v ∈ Q, sh v F ⊆ R) → (∀ v ∈ Q, ∀ p ∈ sh v F, q p = v) → ↑(#Q) * cost F ≤ cost R
    --> h : ∀ v_1 ∈ insert v Q, sh v_1 F ⊆ R;  hq : ∀ v_1 ∈ insert v Q, ∀ p ∈ sh v_1 F, q p = v_1
    --> ⊢ ↑(#(insert v Q)) * cost F ≤ cost R
    have := ih (R := R \ sh v F) (fun w hw p hp => mem_sdiff.2 ⟨h w (by simp [hw]) hp, fun hp' =>
      hv (by rwa [← hq v (by simp) p hp', hq w (by simp [hw]) p hp])⟩) fun w hw => hq w (by simp [hw])
    --> this : ↑(#Q) * cost F ≤ cost (R \ sh v F)
    have := cost_sh v F ▸ cost_sdiff (h v (by simp))
    --> this : cost F + cost (R \ sh v F) ≤ cost R
    rw [card_insert_of_notMem hv]
    --> ⊢ ↑(#Q + 1) * cost F ≤ cost R
    push_cast; /-> ⊢ (↑(#Q) + 1) * cost F ≤ cost R -/ linarith

def TilesPlane (F : Finset Site) : Prop :=
  ∃ q : Site → Site, (∀ p, p - q p ∈ F) ∧ ∀ p p', p' - q p ∈ F → q p' = q p

lemma TilesPlane.pos {F} (h : TilesPlane F) : (0 : ℝ) < #F :=
  Nat.cast_pos.2 (card_pos.2 ⟨_, h.choose_spec.1 0⟩)

def DeepIn (r : ℕ) (S R : Finset Site) : Prop :=
  ∀ p ∈ S, ∀ p' : Site, (p' - p).1.natAbs + (p' - p).2.natAbs ≤ r → p' ∈ R

lemma TilesPlane.le {F} (h : TilesPlane F) : ∃ r, ∀ S R, DeepIn r S R → #S * (cost F / #F) ≤ cost R := by
  have pos := h.pos
  --> pos : 0 < ↑(#F)
  obtain ⟨q, h1, h2⟩ := h
  --> q : Site → Site;  h1 : ∀ (p : Site), p - q p ∈ F;  h2 : ∀ (p p' : Site), p' - q p ∈ F → q p' = q p
  obtain ⟨r, hr⟩ := (image₂ (fun p p' => (p' - p).1.natAbs + (p' - p).2.natAbs) F F).exists_le
  --> r : ℕ;  hr : ∀ i ∈ image₂ (fun p p' => (p' - p).1.natAbs + (p' - p).2.natAbs) F F, i ≤ r
  refine ⟨r, fun S R d => le_trans ?_ (cost_pack (F := F) (S.image q) (forall_mem_image.2
    fun p hp p' hp' => d p hp p' ?_) q (forall_mem_image.2 fun p _ p' hp' => h2 _ _ (mem_sh.1 hp')))⟩
  --> S R : Finset Site;  d : DeepIn r S R  ⊢ ↑(#S) * (cost F / ↑(#F)) ≤ ↑(#(image q S)) * cost F
  · rw [← mul_div_assoc, div_le_iff₀' pos, ← mul_assoc]
    --> ⊢ ↑(#S) * cost F ≤ ↑(#F) * ↑(#(image q S)) * cost F
    refine mul_le_mul_of_nonneg_right ?_ (cost_nonneg F)
    --> ⊢ ↑(#S) ≤ ↑(#F) * ↑(#(image q S))
    norm_cast
    --> ⊢ #S ≤ #F * #(image q S)
    refine card_le_mul_card_image S #F fun v _ => (card_le_card fun p hp => ?_).trans_eq (card_sh v F)
    --> v : Site;  x✝ : v ∈ image q S;  p : Site;  hp : p ∈ {a ∈ S | q a = v}  ⊢ p ∈ sh v F
    exact mem_sh.2 ((mem_filter.1 hp).2 ▸ h1 p)
  --> S R : Finset Site;  d : DeepIn r S R;  p : Site;  hp : p ∈ S;  p' : Site;  hp' : p' ∈ sh (q p) F
  --> ⊢ (p' - p).1.natAbs + (p' - p).2.natAbs ≤ r
  · simpa using hr _ (mem_image₂_of_mem (h1 p) (mem_sh.1 hp'))

noncomputable def rate : ℝ := sSup ((fun F => cost F / #F) '' {F | TilesPlane F})

theorem tendsto_cost {ι} {l : Filter ι} [l.NeBot] {R : ι → Finset Site} (ht : ∀ᶠ i in l, TilesPlane (R i))
    (hf : ∀ r, ∃ S : ι → Finset Site, (∀ i, DeepIn r (S i) (R i)) ∧
      Tendsto (fun i => (#(S i) : ℝ) / #(R i)) l (𝓝 1)) :
    Tendsto (fun i => cost (R i) / #(R i)) l (𝓝 rate) := by
  refine tendsto_order.2 ⟨fun a ha => ?_, fun a ha => ht.mono fun i hi => lt_of_le_of_lt ?_ ha⟩
  --> a : ℝ;  ha : a < rate  ⊢ ∀ᶠ (b : ι) in l, a < cost (R b) / ↑(#(R b))
  · obtain ⟨i, hi⟩ := ht.exists
    --> i : ι;  hi : TilesPlane (R i)
    obtain ⟨_, ⟨F, hF, rfl⟩, h⟩ := exists_lt_of_lt_csSup (Set.Nonempty.image (s := {F | TilesPlane F}) _ ⟨_, hi⟩) ha
    --> F : Finset Site;  hF : F ∈ {F | TilesPlane F};  h : a < (fun F => cost F / ↑(#F)) F
    obtain ⟨r, hr⟩ := TilesPlane.le hF
    --> r : ℕ;  hr : ∀ (S R : Finset Site), DeepIn r S R → ↑(#S) * (cost F / ↑(#F)) ≤ cost R
    obtain ⟨S, h1, h2⟩ := hf r
    --> S : ι → Finset Site;  h1 : ∀ (i : ι), DeepIn r (S i) (R i)
    --> h2 : Tendsto (fun i => ↑(#(S i)) / ↑(#(R i))) l (𝓝 1)
    filter_upwards [(h2.mul_const (cost F / #F)).eventually_const_lt (u := a) (by simpa using h)] with i hi
    --> hi✝ : TilesPlane (R i✝);  hi : a < ↑(#(S i)) / ↑(#(R i)) * (cost F / ↑(#F))
    --> ⊢ a < cost (R i) / ↑(#(R i))
    grw [← hr _ _ (h1 i)]
    --> ⊢ a < ↑(#(S i)) * (cost F / ↑(#F)) / ↑(#(R i))
    exact hi.trans_eq (by ring)
  --> a : ℝ;  ha : a > rate;  i : ι;  hi : TilesPlane (R i)  ⊢ cost (R i) / ↑(#(R i)) ≤ rate
  · exact le_csSup ⟨Real.log 20, Set.forall_mem_image.2 fun F hF =>
      (div_le_iff₀ (TilesPlane.pos hF)).2 (cost_le F)⟩ ⟨_, hi, rfl⟩

lemma tendsto_sub_div (r : ℕ) : Tendsto (fun n : ℕ => ((n - r : ℕ) : ℝ) / n) atTop (𝓝 1) := by
  rw [← tendsto_add_atTop_iff_nat r]
  simpa using tendsto_natCast_div_add_atTop (r : ℝ)

lemma tendsto_add_div (r : ℕ) : Tendsto (fun n : ℕ => ((n + r : ℕ) : ℝ) / n) atTop (𝓝 1) := by
  simpa using (tendsto_natCast_div_add_atTop (r : ℝ)).inv₀ one_ne_zero

lemma exists_quot {n : ℤ} (hn : 0 < n) : ∃ q : ℤ → ℤ, ∀ x k, q x = k ↔ k * n ≤ x ∧ x < k * n + n :=
  ⟨(· / n), fun _ _ => Int.ediv_eq_iff_of_pos hn⟩

lemma tiles_square {n} (hn : 0 < n) : TilesPlane (square n) := by
  obtain ⟨q, h⟩ := exists_quot (n := n) (by omega)
  --> q : ℤ → ℤ;  h : ∀ (x k : ℤ), q x = k ↔ k * ↑n ≤ x ∧ x < k * ↑n + ↑n
  refine ⟨fun p => (q p.1 * n, q p.2 * n), fun p => ?_, fun p p' k => ?_⟩
  --> p : Site  ⊢ p - (fun p => (q p.1 * ↑n, q p.2 * ↑n)) p ∈ square n
  · have := (h p.1 _).1 rfl
    --> this : q p.1 * ↑n ≤ p.1 ∧ p.1 < q p.1 * ↑n + ↑n
    have := (h p.2 _).1 rfl
    --> this : q p.2 * ↑n ≤ p.2 ∧ p.2 < q p.2 * ↑n + ↑n
    simp [mem_square]; /-> ⊢ q p.1 * ↑n ≤ p.1 ∧ p.1 - q p.1 * ↑n < ↑n ∧ q p.2 * ↑n ≤ p.2 ∧ p.2 - q p.2 * ↑n < ↑n -/ omega
  --> p p' : Site;  k : p' - (fun p => (q p.1 * ↑n, q p.2 * ↑n)) p ∈ square n
  --> ⊢ (fun p => (q p.1 * ↑n, q p.2 * ↑n)) p' = (fun p => (q p.1 * ↑n, q p.2 * ↑n)) p
  · simp [mem_square] at k
    --> k : q p.1 * ↑n ≤ p'.1 ∧ p'.1 - q p.1 * ↑n < ↑n ∧ q p.2 * ↑n ≤ p'.2 ∧ p'.2 - q p.2 * ↑n < ↑n
    dsimp only
    --> ⊢ (q p'.1 * ↑n, q p'.2 * ↑n) = (q p.1 * ↑n, q p.2 * ↑n)
    rw [(h p'.1 (q p.1)).2 (by omega), (h p'.2 (q p.2)).2 (by omega)]

lemma tendsto_square : Tendsto (fun n => cost (square n) / #(square n)) atTop (𝓝 rate) := by
  refine tendsto_cost ((eventually_gt_atTop 0).mono fun _ => tiles_square) fun r =>
    ⟨fun n => sh (r, r) (square (n - 2 * r)), fun n p hp p' => ?_, ?_⟩
  --> r n : ℕ;  p : Site;  hp : p ∈ (fun n => sh (↑r, ↑r) (square (n - 2 * r))) n;  p' : Site
  --> ⊢ (p' - p).1.natAbs + (p' - p).2.natAbs ≤ r → p' ∈ square n
  · simp only [mem_sh, mem_square, Prod.fst_sub, Prod.snd_sub] at hp ⊢; /-> hp : 0 ≤ p.1 - ↑r ∧ p.1 - ↑r < ↑(n - 2 * r) ∧ 0 ≤ p.2 - ↑r ∧ p.2 - ↑r < ↑(n - 2 * r)  ⊢ (p'.1 - p.1).natAbs + (p'.2 - p.2).natAbs ≤ r → 0 ≤ p'.1 ∧ p'.1 < ↑n ∧ 0 ≤ p'.2 ∧ p'.2 < ↑n -/ omega
  --> r : ℕ
  --> ⊢ Tendsto (fun i => ↑(#((fun n => sh (↑r, ↑r) (square (n - 2 * r))) i)) / ↑(#(square i))) atTop (𝓝 1)
  · simpa [div_mul_div_comm] using (tendsto_sub_div (2 * r)).mul (tendsto_sub_div (2 * r))

lemma zw_le_fw (R σ) : zw R σ ≤ fw R σ := by
  unfold zw fw fe zeN
  --> ⊢ ∏ p ∈ R, ∏ d, ↑(if p + vec d ∈ R then gN d (σ p) (σ (p + vec d)) else if sz (σ p) d = 0 then 2 else 0) / 2 ≤ ∏ p ∈ R, ∏ d, ↑(if p + vec d ∈ R then gN d (σ p) (σ (p + vec d)) else 2) / 2
  gcongr
  --> p : Site;  a✝¹ : p ∈ R;  d : Fin 4;  a✝ : d ∈ univ
  --> ⊢ … ≤ if p + vec d ∈ R then gN d (σ p) (σ (p + vec d)) else 2
  split_ifs <;> simp

lemma log_count_le (n) : Real.log (count n) ≤ Real.log 20 * #(square n) - cost (square n) := by
  have h := Ex_mono (dep_zw _) (dep_fw _) (zw_le_fw (square n))
  --> h : Ex (zw (square n)) ≤ Ex (fw (square n))
  rw [Ex_zw, ← count_eq] at h
  --> h : ↑(count n) / 20 ^ #(square n) ≤ Ex (fw (square n))
  obtain z | z := (count n).eq_zero_or_pos
  --> z : count n = 0
  · simpa [z] using cost_le (square n)
  --> z : count n > 0
  have := Real.log_le_log (by positivity) h
  --> this : Real.log (↑(count n) / 20 ^ #(square n)) ≤ Real.log (Ex (fw (square n)))
  rw [Real.log_div (by positivity) (by positivity), Real.log_pow] at this
  --> this : Real.log ↑(count n) - ↑(#(square n)) * Real.log 20 ≤ Real.log (Ex (fw (square n)))
  unfold cost; /-> ⊢ Real.log ↑(count n) ≤ Real.log 20 * ↑(#(square n)) - -Real.log (Ex (fw (square n))) -/ linarith

lemma le_log_count {n} (hn : n % 4 = 2) : Real.log 20 * #(square (n + 14)) - cost (square (n + 14)) -
    28 * Real.log 320 * (n + 14 : ℕ) ≤ Real.log (count (n + 14)) := by
  have h := heal_Ex hn
  --> h : Ex (fw (square (n + 2))) ≤ 320 ^ (28 * n + 196) * Ex (zw (square (n + 14)))
  have p := Ex_fw_pos (square (n + 2))
  --> p : 0 < Ex (fw (square (n + 2)))
  rw [Ex_zw, ← count_eq] at h
  --> h : Ex (fw (square (n + 2))) ≤ 320 ^ (28 * n + 196) * (↑(count (n + 14)) / 20 ^ #(square (n + 14)))
  have z : count (n + 14) ≠ 0 := fun z => by simp [z] at h; /-> z : count (n + 14) = 0;  h : Ex (fw (square (n + 2))) ≤ 0  ⊢ False -/ linarith
  have := Real.log_le_log p h
  --> this : Real.log (Ex (fw (square (n + 2)))) ≤ Real.log (320 ^ (28 * n + 196) * (↑(count (n + 14)) / 20 ^ #(square (n + 14))))
  rw [Real.log_mul (by positivity) (by positivity), Real.log_div (by positivity) (by positivity),
    Real.log_pow, Real.log_pow] at this
  --> this : Real.log (Ex (fw (square (n + 2)))) ≤ ↑(28 * n + 196) * Real.log 320 + (Real.log ↑(count (n + 14)) - ↑(#(square (n + 14))) * Real.log 20)
  have m := (le_add_of_nonneg_right (cost_nonneg _)).trans
    (cost_sdiff (R := square (n + 2)) (S := square (n + 14)) fun p => by simp [mem_square]; /-> p : Site  ⊢ 0 ≤ p.1 → p.1 < ↑n + 2 → 0 ≤ p.2 → p.2 < ↑n + 2 → 0 ≤ p.1 ∧ p.1 < ↑n + 14 ∧ 0 ≤ p.2 ∧ p.2 < ↑n + 14 -/ omega)
  --> m : cost (square (n + 2)) ≤ cost (square (n + 14))
  unfold cost at *; push_cast at *; /-> m : -Real.log (Ex (fw (square (n + 2)))) ≤ -Real.log (Ex (fw (square (n + 14))));  this : Real.log (Ex (fw (square (n + 2)))) ≤ (28 * ↑n + 196) * Real.log 320 + …  ⊢ Real.log 20 * ↑(#(square (n + 14))) - -Real.log (Ex (fw (square (n + 14)))) - 28 * Real.log 320 * (↑n + 14) ≤ Real.log ↑(count (n + 14)) -/ linarith [Real.log_nonneg (x := 320) (by norm_num)]

theorem value_eq : value = Real.log 20 - rate := by
  set f := fun n : ℕ => Real.log (count (2 * n)) / (2 * (n : ℝ)) ^ 2 with hf
  have t2 : Tendsto (2 * · : ℕ → ℕ) atTop atTop := tendsto_id.const_mul_atTop' two_pos
  have t := (tendsto_square.const_sub (Real.log 20)).comp t2
  --> t : Tendsto ((fun x => Real.log 20 - cost (square x) / ↑(#(square x))) ∘ fun x => 2 * x) atTop (𝓝 (Real.log 20 - rate))
  have t' := t.sub (tendsto_const_div_atTop_nhds_zero_nat (14 * Real.log 320))
  --> t' : Tendsto (fun x => ((fun x => Real.log 20 - cost (square x) / ↑(#(square x))) ∘ fun x => 2 * x) x - 14 * Real.log 320 / ↑x) atTop (𝓝 (Real.log 20 - rate - 0))
  have up (a) (ha : Real.log 20 - rate < a) : ∀ᶠ n in atTop, f n ≤ a := by
    filter_upwards [t.eventually_le_const ha, eventually_gt_atTop 0] with n h hn
    --> n : ℕ;  h : ((fun x => Real.log 20 - cost (square x) / ↑(#(square x))) ∘ fun x => 2 * x) n ≤ a
    --> hn : 0 < n
    simp only [hf]
    --> ⊢ Real.log ↑(count (2 * n)) / (2 * ↑n) ^ 2 ≤ a
    grw [log_count_le, ← h]
    --> ⊢ (Real.log 20 * ↑(#(square (2 * n))) - cost (square (2 * n))) / (2 * ↑n) ^ 2 ≤ ((fun x => Real.log 20 - cost (square x) / ↑(#(square x))) ∘ fun x => 2 * x) n
    apply le_of_eq; simp; /-> ⊢ (Real.log 20 * (2 * ↑n * (2 * ↑n)) - cost (square (2 * n))) / (2 * ↑n) ^ 2 = Real.log 20 - cost (square (2 * n)) / (2 * ↑n * (2 * ↑n)) -/ field_simp
  refine le_antisymm (le_of_forall_gt_imp_ge_of_dense fun a ha => limsup_le_of_le
    (isCoboundedUnder_le_of_le _ (x := 0) fun n => by positivity) (up a ha))
    (le_of_forall_lt_imp_le_of_dense fun a ha => le_limsup_of_frequently_le ?_ ⟨_, up _ (lt_add_one _)⟩)
  --> a : ℝ;  ha : a < Real.log 20 - rate
  --> ⊢ ∃ᶠ (i : ℕ) in atTop, a ≤ Real.log ↑(count (2 * i)) / (2 * ↑i) ^ 2
  obtain ⟨N, hN⟩ := eventually_atTop.1 (t'.eventually_const_le (u := a) (by simpa using ha))
  --> N : ℕ
  --> hN : ∀ (b : ℕ), N ≤ b → a ≤ ((fun x => Real.log 20 - cost (square x) / ↑(#(square x))) ∘ fun x => 2 * x) b - 14 * Real.log 320 / ↑b
  refine frequently_atTop.2 fun k => ⟨2 * (N + k) + 8, by omega, (hN (2 * (N + k) + 8) (by omega)).trans ?_⟩
  --> k : ℕ
  --> ⊢ ((fun x => Real.log 20 - cost (square x) / ↑(#(square x))) ∘ fun x => 2 * x) (2 * (N + k) + 8) - 14 * Real.log 320 / ↑(2 * (N + k) + 8) ≤ Real.log ↑(count (2 * (2 * (N + k) + 8))) / (2 * ↑(2 * (N + k) + 8)) ^ 2
  have := le_log_count (n := 4 * (N + k) + 2) (by omega)
  --> this : Real.log 20 * ↑(#(square (4 * (N + k) + 2 + 14))) - cost (square (4 * (N + k) + 2 + 14)) - 28 * Real.log 320 * ↑(4 * (N + k) + 2 + 14) ≤ Real.log ↑(count (4 * (N + k) + 2 + 14))
  rw [show 4 * (N + k) + 2 + 14 = 2 * (2 * (N + k) + 8) by ring] at this
  --> this : Real.log 20 * ↑(#(square (2 * (2 * (N + k) + 8)))) - cost (square (2 * (2 * (N + k) + 8))) - 28 * Real.log 320 * ↑(2 * (2 * (N + k) + 8)) ≤ Real.log ↑(count (2 * (2 * (N + k) + 8)))
  grw [← this]
  --> ⊢ … ≤ (Real.log 20 * ↑(#(square (2 * (2 * (N + k) + 8)))) - cost (square (2 * (2 * (N + k) + 8))) - 28 * Real.log 320 * ↑(2 * (2 * (N + k) + 8))) / (2 * ↑(2 * (N + k) + 8)) ^ 2
  apply le_of_eq; simp; field_simp; /-> ⊢ Real.log 20 * 2 ^ 2 * (2 * (↑N + ↑k) + 8) ^ 2 - … - 2 ^ 2 * (2 * (↑N + ↑k) + 8) * 14 * Real.log 320 = Real.log 20 * 2 ^ 2 * (2 * (↑N + ↑k) + 8) ^ 2 - cost (square (2 * (2 * (N + k) + 8))) - 2 * (2 * (↑N + ↑k) + 8) * Real.log 320 * 28 -/ ring

def cellAt (i j : ℤ) (b : Fin 2) : Site := (i - j + b.val, i + j)

def dia (n m : ℕ) : Finset Site :=
  (range n ×ˢ range m ×ˢ univ).map ⟨fun t => cellAt t.1 t.2.1 t.2.2, fun a b => by
    --> ⊢ (fun t => cellAt (↑t.1) (↑t.2.1) t.2.2) a = (fun t => cellAt (↑t.1) (↑t.2.1) t.2.2) b → a = b
    simp only [cellAt, Prod.ext_iff]; /-> ⊢ ↑a.1 - ↑a.2.1 + ↑↑a.2.2 = ↑b.1 - ↑b.2.1 + ↑↑b.2.2 ∧ ↑a.1 + ↑a.2.1 = ↑b.1 + ↑b.2.1 → a.1 = b.1 ∧ a.2.1 = b.2.1 ∧ a.2.2 = b.2.2 -/ omega⟩

@[simp] lemma card_dia (n m) : #(dia n m) = n * (m * 2) := by simp [dia]

lemma mem_dia {n m p} : p ∈ dia n m ↔
    0 ≤ p.1 + p.2 ∧ p.1 + p.2 < 2 * n ∧ 0 ≤ p.2 - p.1 + 1 ∧ p.2 - p.1 + 1 < 2 * m := by
  simp only [dia, Finset.mem_map, Function.Embedding.coeFn_mk, mem_product, mem_range, mem_univ, and_true,
    cellAt, Prod.ext_iff]
  --> ⊢ (∃ a, (a.1 < n ∧ a.2.1 < m) ∧ ↑a.1 - ↑a.2.1 + ↑↑a.2.2 = p.1 ∧ ↑a.1 + ↑a.2.1 = p.2) ↔ …
  refine ⟨fun ⟨a, h⟩ => by omega, fun h => ⟨(((p.1 + p.2) / 2).toNat, ((p.2 - p.1 + 1) / 2).toNat,
    ⟨((p.1 + p.2) % 2).toNat, by omega⟩), by dsimp only; /-> h : 0 ≤ p.1 + p.2 ∧ p.1 + p.2 < 2 * ↑n ∧ 0 ≤ p.2 - p.1 + 1 ∧ p.2 - p.1 + 1 < 2 * ↑m  ⊢ (((p.1 + p.2) / 2).toNat < n ∧ ((p.2 - p.1 + 1) / 2).toNat < m) ∧ ↑((p.1 + p.2) / 2).toNat - ↑((p.2 - p.1 + 1) / 2).toNat + ↑((p.1 + p.2) % 2).toNat = p.1 ∧ ↑((p.1 + p.2) / 2).toNat + ↑((p.2 - p.1 + 1) / 2).toNat = p.2 -/ omega⟩⟩

lemma tiles_dia {n m} (hn : 0 < n) (hm : 0 < m) : TilesPlane (dia n m) := by
  obtain ⟨q, h⟩ := exists_quot (n := n) (by omega)
  --> q : ℤ → ℤ;  h : ∀ (x k : ℤ), q x = k ↔ k * ↑n ≤ x ∧ x < k * ↑n + ↑n
  obtain ⟨q', h'⟩ := exists_quot (n := m) (by omega)
  --> q' : ℤ → ℤ;  h' : ∀ (x k : ℤ), q' x = k ↔ k * ↑m ≤ x ∧ x < k * ↑m + ↑m
  refine ⟨fun p => cellAt (q ((p.1 + p.2) / 2) * n) (q' ((p.2 - p.1 + 1) / 2) * m) 0,
    fun p => ?_, fun p p' k => ?_⟩
  --> p : Site
  --> ⊢ p - (fun p => cellAt (q ((p.1 + p.2) / 2) * ↑n) (q' ((p.2 - p.1 + 1) / 2) * ↑m) 0) p ∈ dia n m
  · have := (h ((p.1 + p.2) / 2) _).1 rfl
    --> this : q ((p.1 + p.2) / 2) * ↑n ≤ (p.1 + p.2) / 2 ∧ (p.1 + p.2) / 2 < q ((p.1 + p.2) / 2) * ↑n + ↑n
    have := (h' ((p.2 - p.1 + 1) / 2) _).1 rfl
    --> this : q' ((p.2 - p.1 + 1) / 2) * ↑m ≤ (p.2 - p.1 + 1) / 2 ∧ (p.2 - p.1 + 1) / 2 < q' ((p.2 - p.1 + 1) / 2) * ↑m + ↑m
    simp [mem_dia, cellAt]; omega
  --> p p' : Site
  --> k : p' - (fun p => cellAt (q ((p.1 + p.2) / 2) * ↑n) (q' ((p.2 - p.1 + 1) / 2) * ↑m) 0) p ∈ dia n m
  --> ⊢ (fun p => cellAt (q ((p.1 + p.2) / 2) * ↑n) (q' ((p.2 - p.1 + 1) / 2) * ↑m) 0) p' = (fun p => cellAt (q ((p.1 + p.2) / 2) * ↑n) (q' ((p.2 - p.1 + 1) / 2) * ↑m) 0) p
  · simp [mem_dia, cellAt] at k
    dsimp only
    --> ⊢ cellAt (q ((p'.1 + p'.2) / 2) * ↑n) (q' ((p'.2 - p'.1 + 1) / 2) * ↑m) 0 = …
    congr 2
    --> ⊢ q ((p'.1 + p'.2) / 2) = q ((p.1 + p.2) / 2)
    · rw [h]; /-> ⊢ q ((p.1 + p.2) / 2) * ↑n ≤ (p'.1 + p'.2) / 2 ∧ (p'.1 + p'.2) / 2 < q ((p.1 + p.2) / 2) * ↑n + ↑n -/ omega
    --> ⊢ q' ((p'.2 - p'.1 + 1) / 2) = q' ((p.2 - p.1 + 1) / 2)
    · rw [h']; /-> ⊢ q' ((p.2 - p.1 + 1) / 2) * ↑m ≤ (p'.2 - p'.1 + 1) / 2 ∧ (p'.2 - p'.1 + 1) / 2 < q' ((p.2 - p.1 + 1) / 2) * ↑m + ↑m -/ omega

lemma tendsto_dia : Tendsto (fun n : ℕ × ℕ => cost (dia n.1 n.2) / #(dia n.1 n.2))
    (atTop ×ˢ atTop) (𝓝 rate) := by
  refine tendsto_cost (((eventually_gt_atTop 0).prod_mk (eventually_gt_atTop 0)).mono
    fun _ h => tiles_dia h.1 h.2) fun r =>
    ⟨fun n => sh (0, 2 * r) (dia (n.1 - 2 * r) (n.2 - 2 * r)), fun n p hp p' => ?_, ?_⟩
  --> r : ℕ;  n : ℕ × ℕ;  p : Site;  hp : p ∈ (fun n => sh (0, 2 * ↑r) (dia (n.1 - 2 * r) (n.2 - 2 * r))) n
  --> p' : Site  ⊢ (p' - p).1.natAbs + (p' - p).2.natAbs ≤ r → p' ∈ dia n.1 n.2
  · simp only [mem_sh, mem_dia, Prod.fst_sub, Prod.snd_sub] at hp ⊢; /-> hp : 0 ≤ p.1 - 0 + (p.2 - 2 * ↑r) ∧ p.1 - 0 + (p.2 - 2 * ↑r) < 2 * ↑(n.1 - 2 * r) ∧ 0 ≤ p.2 - 2 * ↑r - (p.1 - 0) + 1 ∧ p.2 - 2 * ↑r - (p.1 - 0) + 1 < 2 * ↑(n.2 - 2 * r)  ⊢ (p'.1 - p.1).natAbs + (p'.2 - p.2).natAbs ≤ r → 0 ≤ p'.1 + p'.2 ∧ p'.1 + p'.2 < 2 * ↑n.1 ∧ 0 ≤ p'.2 - p'.1 + 1 ∧ p'.2 - p'.1 + 1 < 2 * ↑n.2 -/ omega
  --> r : ℕ
  --> ⊢ Tendsto (fun i => ↑(#((fun n => sh (0, 2 * ↑r) (dia (n.1 - 2 * r) (n.2 - 2 * r))) i)) / ↑(#(dia i.1 i.2))) (atTop ×ˢ atTop) (𝓝 1)
  · convert ((tendsto_sub_div (2 * r)).comp tendsto_fst).mul ((tendsto_sub_div (2 * r)).comp tendsto_snd)
      using 2 <;> simp
    --> x✝ : ℕ × ℕ
    --> ⊢ ↑(x✝.1 - 2 * r) * (↑(x✝.2 - 2 * r) * 2) / (↑x✝.1 * (↑x✝.2 * 2)) = ↑(x✝.1 - 2 * r) / ↑x✝.1 * (↑(x✝.2 - 2 * r) / ↑x✝.2)
    ring

end Tet

end

section -- A.Net


/-! Rectangular tensor networks with product boundary conditions, and changes of bond basis. -/

namespace Tet
open Finset

variable {α β κ : Type} [Fintype α] [Fintype β] [Fintype κ]

def Znet (W : α → α → α → α → ℝ) (uL uB uR uT : α → ℝ) (n m : ℕ) : ℝ :=
  ∑ h : Fin m → Fin (n + 1) → α, ∑ v : Fin n → Fin (m + 1) → α,
    (∏ y, uL (h y 0) * uR (h y (Fin.last n))) * (∏ x, uB (v x 0) * uT (v x (Fin.last m))) *
      ∏ x, ∏ y, W (h y x.castSucc) (v x y.castSucc) (h y x.succ) (v x y.succ)

def lineSum {n} (u w : α → ℝ) (a b : Fin n → α → ℝ) : ℝ :=
  ∑ h : Fin (n + 1) → α, u (h 0) * w (h (Fin.last n)) * ∏ x, a x (h x.castSucc) * b x (h x.succ)

lemma sum_cons {M} [AddCommMonoid M] {n} (f : (Fin (n + 1) → α) → M) :
    ∑ h, f h = ∑ a, ∑ h, f (Fin.cons a h) := by
  rw [← (Fin.consEquiv fun _ => α).sum_comp, Fintype.sum_prod_type]; rfl

lemma lineSum_congr {n} {u w : α → ℝ} {u' w' : β → ℝ} {A B : κ → α → ℝ} {A' B' : κ → β → ℝ}
    (h1 : u ⬝ᵥ w = u' ⬝ᵥ w') (h2 : ∀ k, u ⬝ᵥ A k = u' ⬝ᵥ A' k) (h3 : ∀ k, B k ⬝ᵥ w = B' k ⬝ᵥ w')
    (h4 : ∀ k l, B k ⬝ᵥ A l = B' k ⬝ᵥ A' l) (a b : Fin n → κ) :
    lineSum u w (fun x => A (a x)) (fun x => B (b x)) =
      lineSum u' w' (fun x => A' (a x)) (fun x => B' (b x)) := by
  induction n generalizing u u' with
  --> a b : Fin 0 → κ
  | zero => simpa only [lineSum, sum_cons (n := 0), Fintype.sum_unique, Fin.last_zero, Fin.cons_zero,
      Fin.prod_univ_zero, mul_one, dotProduct] using h1
  | succ n ih =>
    --> ih : ∀ {u : α → ℝ} {u' : β → ℝ}, u ⬝ᵥ w = u' ⬝ᵥ w' → (∀ (k : κ), u ⬝ᵥ A k = u' ⬝ᵥ A' k) → ∀ (a b : Fin n → κ), (lineSum u w (fun x => A (a x)) fun x => B (b x)) = lineSum u' w' (fun x => A' (a x)) fun x => B' (b x)
    --> a b : Fin (n + 1) → κ
    have k {γ : Type} [Fintype γ] (u w : γ → ℝ) (a b : Fin (n + 1) → γ → ℝ) : lineSum u w a b =
        u ⬝ᵥ a 0 * lineSum (b 0) w (fun x => a x.succ) fun x => b x.succ := by
      rw [lineSum, sum_cons, lineSum, dotProduct, sum_mul_sum]
      --> ⊢ ∑ a_1, ∑ h, u (Fin.cons a_1 h 0) * w (Fin.cons a_1 h (Fin.last (n + 1))) * ∏ x, a x (Fin.cons a_1 h x.castSucc) * b x (Fin.cons a_1 h x.succ) = ∑ i, ∑ j, u i * a 0 i * (b 0 (j 0) * w (j (Fin.last n)) * ∏ x, a x.succ (j x.castSucc) * b x.succ (j x.succ))
      refine sum_congr rfl fun _ _ => sum_congr rfl fun _ _ => ?_
      --> x✝³ : γ;  x✝² : x✝³ ∈ univ;  x✝¹ : Fin (n + 1) → γ;  x✝ : x✝¹ ∈ univ
      --> ⊢ u (Fin.cons x✝³ x✝¹ 0) * w (Fin.cons x✝³ x✝¹ (Fin.last (n + 1))) * ∏ x, a x (Fin.cons x✝³ x✝¹ x.castSucc) * b x (Fin.cons x✝³ x✝¹ x.succ) = u x✝³ * a 0 x✝³ * (b 0 (x✝¹ 0) * w (x✝¹ (Fin.last n)) * ∏ x, a x.succ (x✝¹ x.castSucc) * b x.succ (x✝¹ x.succ))
      simp [Fin.prod_univ_succ]; /-> ⊢ u x✝³ * w (x✝¹ (Fin.last n)) * (a 0 x✝³ * b 0 (x✝¹ 0) * …) = u x✝³ * a 0 x✝³ * (b 0 (x✝¹ 0) * w (x✝¹ (Fin.last n)) * ∏ x, a x.succ (x✝¹ x.castSucc) * b x.succ (x✝¹ x.succ)) -/ ring
    rw [k, k, h2, ih (h3 _) (h4 _)]

def legs (K : κ → κ → κ → κ → ℝ) (L B R T : κ → α → ℝ) (i s j u : α) : ℝ :=
  ∑ k : κ × κ × κ × κ, K k.1 k.2.1 k.2.2.1 k.2.2.2 * (L k.1 i * R k.2.2.1 j) * (B k.2.1 s * T k.2.2.2 u)

lemma Znet_legs (K : κ → κ → κ → κ → ℝ) (L B R T : κ → α → ℝ) (uL uB uR uT n m) :
    Znet (legs K L B R T) uL uB uR uT n m = ∑ k : Fin n → Fin m → κ × κ × κ × κ,
      (∏ x, ∏ y, K (k x y).1 (k x y).2.1 (k x y).2.2.1 (k x y).2.2.2) *
      ((∏ y, lineSum uL uR (fun x => L (k x y).1) fun x => R (k x y).2.2.1) *
        ∏ x, lineSum uB uT (fun y => B (k x y).2.1) fun y => T (k x y).2.2.2) := by
  simp only [Znet, legs, lineSum, Fintype.prod_sum, sum_mul_sum]
  simp only [mul_sum]
  conv_rhs => rw [sum_comm]
  refine sum_congr rfl fun h _ => ?_
  --> h : Fin m → Fin (n + 1) → α;  x✝ : h ∈ univ  ⊢ (long)
  conv_rhs => rw [sum_comm]
  refine sum_congr rfl fun v _ => sum_congr rfl fun k _ => ?_
  --> v : Fin n → Fin (m + 1) → α;  x✝¹ : v ∈ univ;  k : Fin n → Fin m → κ × κ × κ × κ;  x✝ : k ∈ univ
  --> ⊢ (long)
  simp only [prod_mul_distrib, prod_comm (γ := Fin m) (α := Fin n)]
  ring

end Tet

end

section -- Base.Flat



/-! The vertex model with one cell per vertex. -/

namespace Tet
open Problem Finset Filter Topology

def lab (d : Fin 4) (c : St) : Fin 6 :=
  if sz c d ≠ 2 then (sz c d).castLE (by omega) else
    if sz c (d + 1) ≠ 0 then 4 else if sz c (d + 3) ≠ 0 then 5 else 2

def GN (a b : Fin 6) : ℕ := ![![4, 0, 0, 0, 0, 0], ![0, 0, 0, 4, 0, 0], ![0, 0, 4, 0, 4, 4],
  ![0, 4, 0, 0, 0, 0], ![0, 0, 4, 0, 4, 1], ![0, 0, 4, 0, 1, 4]] a b

def VN (i s j u : Fin 6) : ℕ :=
  (((List.finRange 20).filter fun c => i = lab 2 c ∧ s = lab 3 c).map
    fun c => GN (lab 0 c) j * GN (lab 1 c) u).sum

noncomputable def VR (i s j u : Fin 6) : ℝ := VN i s j u / 16

def endN (j : Fin 6) : ℕ := if j < 4 then 1 else 0

lemma lineSum_succ {α : Type} [Fintype α] {n} (u w : α → ℝ) (a b : Fin (n + 1) → α → ℝ) :
    lineSum u w a b = u ⬝ᵥ a 0 * (∏ x : Fin n, b x.castSucc ⬝ᵥ a x.succ) * b (Fin.last n) ⬝ᵥ w := by
  have k {n} (u : α → ℝ) (a b : Fin (n + 1) → α → ℝ) : lineSum u w a b =
      u ⬝ᵥ a 0 * lineSum (b 0) w (fun x => a x.succ) fun x => b x.succ := by
    rw [lineSum, sum_cons, lineSum, dotProduct, sum_mul_sum]
    --> ⊢ ∑ a_1, ∑ h, u (Fin.cons a_1 h 0) * w (Fin.cons a_1 h (Fin.last (n + 1))) * ∏ x, a x (Fin.cons a_1 h x.castSucc) * b x (Fin.cons a_1 h x.succ) = ∑ i, ∑ j, u i * a 0 i * (b 0 (j 0) * w (j (Fin.last n)) * ∏ x, a x.succ (j x.castSucc) * b x.succ (j x.succ))
    refine sum_congr rfl fun _ _ => sum_congr rfl fun _ _ => ?_
    --> x✝³ : α;  x✝² : x✝³ ∈ univ;  x✝¹ : Fin (n + 1) → α;  x✝ : x✝¹ ∈ univ
    --> ⊢ u (Fin.cons x✝³ x✝¹ 0) * w (Fin.cons x✝³ x✝¹ (Fin.last (n + 1))) * ∏ x, a x (Fin.cons x✝³ x✝¹ x.castSucc) * b x (Fin.cons x✝³ x✝¹ x.succ) = u x✝³ * a 0 x✝³ * (b 0 (x✝¹ 0) * w (x✝¹ (Fin.last n)) * ∏ x, a x.succ (x✝¹ x.castSucc) * b x.succ (x✝¹ x.succ))
    simp [Fin.prod_univ_succ]; ring
  induction n generalizing u with
  --> a b : Fin (0 + 1) → α → ℝ
  --> ⊢ lineSum u w a b = (u ⬝ᵥ a 0 * ∏ x, b x.castSucc ⬝ᵥ a x.succ) * b (Fin.last 0) ⬝ᵥ w
  | zero => rw [k, lineSum, sum_cons]; /-> ⊢ u ⬝ᵥ a 0 * ∑ a_1, ∑ h, b 0 (Fin.cons a_1 h 0) * w (Fin.cons a_1 h (Fin.last 0)) * ∏ x, a x.succ (Fin.cons a_1 h x.castSucc) * b x.succ (Fin.cons a_1 h x.succ) = … -/ simp [dotProduct]
  --> ih : ∀ (u : α → ℝ) (a b : Fin (n + 1) → α → ℝ), lineSum u w a b = (u ⬝ᵥ a 0 * ∏ x, b x.castSucc ⬝ᵥ a x.succ) * b (Fin.last n) ⬝ᵥ w
  --> a b : Fin (n + 1 + 1) → α → ℝ
  --> ⊢ lineSum u w a b = (u ⬝ᵥ a 0 * ∏ x, b x.castSucc ⬝ᵥ a x.succ) * b (Fin.last (n + 1)) ⬝ᵥ w
  | succ n ih => rw [k, ih]; /-> ⊢ u ⬝ᵥ a 0 * ((b 0 ⬝ᵥ a (Fin.succ 0) * ∏ x, b x.castSucc.succ ⬝ᵥ a x.succ.succ) * b (Fin.last n).succ ⬝ᵥ w) = … -/ simp [Fin.prod_univ_succ, mul_assoc]

lemma fw_square (n σ) : fw (square (n + 1)) σ =
    (∏ y ∈ range (n + 1), ∏ x ∈ range n, (GN (lab 0 (σ (x, y))) (lab 2 (σ (x + 1, y))) : ℝ) / 4) *
    ∏ x ∈ range (n + 1), ∏ y ∈ range n, (GN (lab 1 (σ (x, y))) (lab 3 (σ (x, y + 1))) : ℝ) / 4 := by
  have g : ∀ d c c', GN (lab d c) (lab (d + 2) c') = gN d c c' * gN (d + 2) c' c := by decide +kernel
  have e (f : Site → ℝ) : ∏ p ∈ square (n + 1), f p = ∏ x ∈ range (n + 1), ∏ y ∈ range (n + 1), f (x, y) := by
    simp [square, prod_product, Int.Ico_eq_finset_map]
  have l (d) (p : ℕ → Site) (h : ∀ i, p i + vec d = p (i + 1)) (h1 : ∀ i, p i ∈ square (n + 1) ↔ i ≤ n)
      (h2 : p 0 - vec d ∉ square (n + 1)) :
      ∏ i ∈ range n, (GN (lab d (σ (p i))) (lab (d + 2) (σ (p (i + 1)))) : ℝ) / 4 =
      (∏ i ∈ range (n + 1), fe (square (n + 1)) σ (p i) d) *
        ∏ i ∈ range (n + 1), fe (square (n + 1)) σ (p i) (d + 2) := by
    rw [prod_range_succ, prod_range_succ', mul_mul_mul_comm, ← prod_mul_distrib]
    --> ⊢ … = (∏ x ∈ range n, fe (square (n + 1)) σ (p x) d * fe (square (n + 1)) σ (p (x + 1)) (d + 2)) * (fe (square (n + 1)) σ (p n) d * fe (square (n + 1)) σ (p 0) (d + 2))
    simp only [fe, h, vec_opp, ← sub_eq_add_neg, h2, fun i => sub_eq_of_eq_add (h i).symm, h1,
      show ¬n + 1 ≤ n by omega, if_false, Nat.cast_ofNat, div_self (two_ne_zero' ℝ), mul_one]
    --> ⊢ … = ∏ x ∈ range n, ↑(if x + 1 ≤ n then gN d (σ (p x)) (σ (p (x + 1))) else 2) / 2 * (↑(if x ≤ n then gN (d + 2) (σ (p (x + 1))) (σ (p x)) else 2) / 2)
    refine prod_congr rfl fun i hi => ?_
    --> i : ℕ;  hi : i ∈ range n
    --> ⊢ … = ↑(if i + 1 ≤ n then gN d (σ (p i)) (σ (p (i + 1))) else 2) / 2 * (↑(if i ≤ n then gN (d + 2) (σ (p (i + 1))) (σ (p i)) else 2) / 2)
    simp [mem_range.1 hi, (mem_range.1 hi).le, g]; /-> ⊢ ↑(gN d (σ (p i)) (σ (p (i + 1)))) * ↑(gN (d + 2) (σ (p (i + 1))) (σ (p i))) / 4 = ↑(gN d (σ (p i)) (σ (p (i + 1)))) / 2 * (↑(gN (d + 2) (σ (p (i + 1))) (σ (p i))) / 2) -/ ring
  refine Eq.trans ?_ (congrArg₂ _ (prod_congr rfl fun (y : ℕ) hy => l 0 (fun i => (i, y)) ?_ ?_ ?_)
    (prod_congr rfl fun (y : ℕ) hy => l 1 (fun i => (y, i)) ?_ ?_ ?_)).symm
  --> ⊢ fw (square (n + 1)) σ = (∏ y ∈ range (n + 1), (∏ i ∈ range (n + 1), fe (square (n + 1)) σ (↑i, ↑y) 0) * ∏ i ∈ range (n + 1), fe (square (n + 1)) σ (↑i, ↑y) (0 + 2)) * ∏ y ∈ range (n + 1), (∏ i ∈ range (n + 1), fe (square (n + 1)) σ (↑y, ↑i) 1) * ∏ i ∈ range (n + 1), fe (square (n + 1)) σ (↑y, ↑i) (1 + 2)
  · simp only [← prod_mul_distrib (f := fun _ => fe ..)]
    --> ⊢ fw (square (n + 1)) σ = (∏ x ∈ range (n + 1), ∏ x_1 ∈ range (n + 1), fe (square (n + 1)) σ (↑x_1, ↑x) 0 * fe (square (n + 1)) σ (↑x_1, ↑x) (0 + 2)) * ∏ x ∈ range (n + 1), ∏ x_1 ∈ range (n + 1), fe (square (n + 1)) σ (↑x, ↑x_1) 1 * fe (square (n + 1)) σ (↑x, ↑x_1) (1 + 2)
    rw [fw, e]
    --> ⊢ ∏ x ∈ range (n + 1), ∏ y ∈ range (n + 1), ∏ d, fe (square (n + 1)) σ (↑x, ↑y) d = …
    conv_rhs => rw [Finset.prod_comm]
    --> ⊢ … = (∏ y ∈ range (n + 1), ∏ x ∈ range (n + 1), fe (square (n + 1)) σ (↑y, ↑x) 0 * fe (square (n + 1)) σ (↑y, ↑x) (0 + 2)) * …
    simp only [← prod_mul_distrib]
    --> ⊢ … = ∏ x ∈ range (n + 1), ∏ x_1 ∈ range (n + 1), fe (square (n + 1)) σ (↑x, ↑x_1) 0 * fe (square (n + 1)) σ (↑x, ↑x_1) (0 + 2) * (fe (square (n + 1)) σ (↑x, ↑x_1) 1 * …)
    refine prod_congr rfl fun x _ => prod_congr rfl fun y _ => ?_
    --> x : ℕ;  x✝¹ : x ∈ range (n + 1);  y : ℕ;  x✝ : y ∈ range (n + 1)
    --> ⊢ … = fe (square (n + 1)) σ (↑x, ↑y) 0 * fe (square (n + 1)) σ (↑x, ↑y) (0 + 2) * (fe (square (n + 1)) σ (↑x, ↑y) 1 * fe (square (n + 1)) σ (↑x, ↑y) (1 + 2))
    simp [Fin.prod_univ_four]; /-> ⊢ fe (square (n + 1)) σ (↑x, ↑y) 0 * fe (square (n + 1)) σ (↑x, ↑y) 1 * fe (square (n + 1)) σ (↑x, ↑y) 2 * fe (square (n + 1)) σ (↑x, ↑y) 3 = fe (square (n + 1)) σ (↑x, ↑y) 0 * fe (square (n + 1)) σ (↑x, ↑y) 2 * (fe (square (n + 1)) σ (↑x, ↑y) 1 * fe (square (n + 1)) σ (↑x, ↑y) 3) -/ ring
  --> y : ℕ;  hy : y ∈ range (n + 1)  ⊢ ∀ (i : ℕ), (↑i, ↑y) + vec 0 = (↑(i + 1), ↑y)
  all_goals simp [mem_square, vec] at hy ⊢ <;> omega

lemma Znet_flat (n) : Znet VR 1 1 (endN ·) (endN ·) (n + 1) (n + 1) =
    20 ^ #(square (n + 1)) * Ex (fw (square (n + 1))) := by
  let A (d) (c : St) (i : Fin 6) : ℝ := if i = lab d c then 1 else 0
  let B (d) (c : St) (i : Fin 6) : ℝ := GN (lab d c) i / 4
  have e : VR = legs (fun a b c d => if d = a then if c = a then if b = a then 1 else 0 else 0 else 0)
      (A 2) (A 3) (B 0) (B 1) := by
    ext i s j u
    --> i s j u : Fin 6  ⊢ VR i s j u = legs … (A 2) (A 3) (B 0) (B 1) i s j u
    have : VN i s j u = ∑ c, if i = lab 2 c ∧ s = lab 3 c then GN (lab 0 c) j * GN (lab 1 c) u else 0 := by
      simp [VN, Fin.sum_univ_def, List.sum_map_ite]
    simp only [legs, Fintype.sum_prod_type, ite_mul, zero_mul, sum_ite_eq', mem_univ, if_true, VR, this,
      Nat.cast_sum, sum_div]
    --> ⊢ ∑ i_1, ↑(if i = lab 2 i_1 ∧ s = lab 3 i_1 then GN (lab 0 i_1) j * GN (lab 1 i_1) u else 0) / 16 = ∑ x, 1 * (A 2 x i * B 0 x j) * (A 3 x s * B 1 x u)
    refine sum_congr rfl fun c _ => ?_
    --> c : St;  x✝ : c ∈ univ
    --> ⊢ ↑(if i = lab 2 c ∧ s = lab 3 c then GN (lab 0 c) j * GN (lab 1 c) u else 0) / 16 = 1 * (A 2 c i * B 0 c j) * (A 3 c s * B 1 c u)
    simp only [A, B, ite_and]; /-> ⊢ ↑(if i = lab 2 c then if s = lab 3 c then GN (lab 0 c) j * GN (lab 1 c) u else 0 else 0) / 16 = 1 * ((if i = lab 2 c then 1 else 0) * (↑(GN (lab 0 c) j) / 4)) * ((if s = lab 3 c then 1 else 0) * (↑(GN (lab 1 c) u) / 4)) -/ split_ifs <;> push_cast <;> ring
  have b (d c) : B d c ⬝ᵥ (endN ·) = 1 := by
    simp only [B]; generalize lab d c = a
    --> a : Fin 6  ⊢ ((fun i => ↑(GN a i) / 4) ⬝ᵥ fun x => ↑(endN x)) = 1
    fin_cases a <;> simp [dotProduct, Fin.sum_univ_succ, GN, endN]
  have a (v d c) : v ⬝ᵥ A d c = v (lab d c) := by simp [dotProduct, A]
  simp only [e, Znet_legs, lineSum_succ, a, b, Pi.one_apply, one_mul, mul_one]
  --> ⊢ ∑ x, (∏ x_1, ∏ y, if (x x_1 y).2.2.2 = (x x_1 y).1 then if (x x_1 y).2.2.1 = (x x_1 y).1 then if (x x_1 y).2.1 = (x x_1 y).1 then 1 else 0 else 0 else 0) * ((∏ x_1, ∏ x_2, B 0 (x x_2.castSucc x_1).2.2.1 (lab 2 (x x_2.succ x_1).1)) * ∏ x_1, ∏ x_2, B 1 (x x_1 x_2.castSucc).2.2.2 (lab 3 (x x_1 x_2.succ).2.1)) = …
  have := Ex_comp (V := Fin (n + 1) × Fin (n + 1)) (e := fun t => (t.1.val, t.2.val))
    (by intro a b; simp [Prod.ext_iff]; omega) fun τ =>
    (∏ y, ∏ x : Fin n, B 0 (τ (x.castSucc, y)) (lab 2 (τ (x.succ, y)))) *
      ∏ x, ∏ y : Fin n, B 1 (τ (x, y.castSucc)) (lab 3 (τ (x, y.succ)))
  --> this : (Ex fun σ => (∏ y, ∏ x, B 0 ((fun v => σ (↑↑v.1, ↑↑v.2)) (x.castSucc, y)) (lab 2 ((fun v => σ (↑↑v.1, ↑↑v.2)) (x.succ, y)))) * ∏ x, ∏ y, B 1 ((fun v => σ (↑↑v.1, ↑↑v.2)) (x, y.castSucc)) (lab 3 ((fun v => σ (↑↑v.1, ↑↑v.2)) (x, y.succ)))) = (∑ τ, (∏ y, ∏ x, B 0 (τ (x.castSucc, y)) (lab 2 (τ (x.succ, y)))) * ∏ x, ∏ y, B 1 (τ (x, y.castSucc)) (lab 3 (τ (x, y.succ)))) / 20 ^ Fintype.card (Fin (n + 1) × Fin (n + 1))
  rw [(congrArg Ex (funext fun σ => ?_) : Ex (fw _) = _).trans this]
  --> ⊢ … = 20 ^ #(square (n + 1)) * ((∑ τ, (∏ y, ∏ x, B 0 (τ (x.castSucc, y)) (lab 2 (τ (x.succ, y)))) * ∏ x, ∏ y, B 1 (τ (x, y.castSucc)) (lab 3 (τ (x, y.succ)))) / 20 ^ Fintype.card (Fin (n + 1) × Fin (n + 1)))
  · rw [card_square, Fintype.card_prod, Fintype.card_fin, mul_div_cancel₀ _ (by positivity)]
    refine (Fintype.sum_of_injective (fun τ x y => (τ (x, y), τ (x, y), τ (x, y), τ (x, y)))
      (fun a b h => funext fun t => congrArg (fun k => (k t.1 t.2).1) h) _ _ (fun k h => ?_) (by simp)).symm
    --> k : Fin (n + 1) → Fin (n + 1) → St × St × St × St
    --> h : k ∉ Set.range fun τ x y => (τ (x, y), τ (x, y), τ (x, y), τ (x, y))
    --> ⊢ (∏ x, ∏ y, if (k x y).2.2.2 = (k x y).1 then if (k x y).2.2.1 = (k x y).1 then if (k x y).2.1 = (k x y).1 then 1 else 0 else 0 else 0) * ((∏ x, ∏ x_1, B 0 (k x_1.castSucc x).2.2.1 (lab 2 (k x_1.succ x).1)) * ∏ x, ∏ x_1, B 1 (k x x_1.castSucc).2.2.2 (lab 3 (k x x_1.succ).2.1)) = 0
    contrapose! h
    --> h : (∏ x, ∏ y, if (k x y).2.2.2 = (k x y).1 then if (k x y).2.2.1 = (k x y).1 then if (k x y).2.1 = (k x y).1 then 1 else 0 else 0 else 0) * ((∏ x, ∏ x_1, B 0 (k x_1.castSucc x).2.2.1 (lab 2 (k x_1.succ x).1)) * ∏ x, ∏ x_1, B 1 (k x x_1.castSucc).2.2.2 (lab 3 (k x x_1.succ).2.1)) ≠ 0
    --> ⊢ k ∈ Set.range fun τ x y => (τ (x, y), τ (x, y), τ (x, y), τ (x, y))
    refine ⟨fun t => (k t.1 t.2).1, funext₂ fun x y => ?_⟩
    --> x y : Fin (n + 1)
    --> ⊢ (fun τ x y => (τ (x, y), τ (x, y), τ (x, y), τ (x, y))) (fun t => (k t.1 t.2).1) x y = k x y
    have := prod_ne_zero_iff.1 (prod_ne_zero_iff.1 (left_ne_zero_of_mul h) x (mem_univ _)) y (mem_univ _)
    --> this : (if (k x y).2.2.2 = (k x y).1 then if (k x y).2.2.1 = (k x y).1 then if (k x y).2.1 = (k x y).1 then 1 else 0 else 0 else 0) ≠ 0
    clear * - this; grind
  --> σ : Cfg
  --> ⊢ fw (square (n + 1)) σ = (∏ y, ∏ x, B 0 ((fun v => σ (↑↑v.1, ↑↑v.2)) (x.castSucc, y)) (lab 2 ((fun v => σ (↑↑v.1, ↑↑v.2)) (x.succ, y)))) * ∏ x, ∏ y, B 1 ((fun v => σ (↑↑v.1, ↑↑v.2)) (x, y.castSucc)) (lab 3 ((fun v => σ (↑↑v.1, ↑↑v.2)) (x, y.succ)))
  · simp only [fw_square, prod_range, B]; /-> ⊢ (∏ i, ∏ i_1, ↑(GN (lab 0 (σ (↑↑i_1, ↑↑i))) (lab 2 (σ (↑↑i_1 + 1, ↑↑i)))) / 4) * ∏ i, ∏ i_1, ↑(GN (lab 1 (σ (↑↑i, ↑↑i_1))) (lab 3 (σ (↑↑i, ↑↑i_1 + 1)))) / 4 = (∏ x, ∏ x_1, ↑(GN (lab 0 (σ (↑↑x_1.castSucc, ↑↑x))) (lab 2 (σ (↑↑x_1.succ, ↑↑x)))) / 4) * ∏ x, ∏ x_1, ↑(GN (lab 1 (σ (↑↑x, ↑↑x_1.castSucc))) (lab 3 (σ (↑↑x, ↑↑x_1.succ)))) / 4 -/ rfl

theorem tendsto_flat : Tendsto (fun n : ℕ => Real.log (Znet VR 1 1 (endN ·) (endN ·) n n) / (n * n))
    atTop (𝓝 value) := by
  rw [value_eq]
  --> ⊢ Tendsto … atTop (𝓝 (Real.log 20 - rate))
  refine (tendsto_square.const_sub _).congr' ((eventually_gt_atTop 0).mono fun n hn => ?_)
  --> n : ℕ;  hn : 0 < n  ⊢ Real.log 20 - cost (square n) / ↑(#(square n)) = … n
  obtain _ | n := n
  --> hn : 0 < 0  ⊢ Real.log 20 - cost (square 0) / ↑(#(square 0)) = … 0
  · omega
  --> hn : 0 < n + 1  ⊢ Real.log 20 - cost (square (n + 1)) / ↑(#(square (n + 1))) = … (n + 1)
  simp [Znet_flat, Real.log_mul, (Ex_fw_pos _).ne', cost]
  --> ⊢ Real.log 20 - -Real.log (Ex (fw (square (n + 1)))) / ((↑n + 1) * (↑n + 1)) = ((↑n + 1) * (↑n + 1) * Real.log 20 + Real.log (Ex (fw (square (n + 1))))) / ((↑n + 1) * (↑n + 1))
  field_simp; /-> ⊢ Real.log 20 * (↑n + 1) ^ 2 - … = Real.log 20 * (↑n + 1) ^ 2 + Real.log (Ex (fw (square (n + 1)))) -/ ring

end Tet

end

section -- Base.CW


/-! A Collatz-Wielandt bound, with a test function given by an automaton. -/

namespace Tet
open Finset Filter Topology Matrix

def RF : Fin 6 → Fin 6 := ![0, 1, 2, 3, 5, 4]

lemma RF_RF : ∀ s, RF (RF s) = s := by decide

noncomputable def rowM {n} (s u : Fin n → Fin 6) : Matrix (Fin 6) (Fin 6) ℝ :=
  (List.ofFn fun x => of fun i j => VR i (s x) j (u x)).prod

lemma rowM_cons {n} (s u : Fin (n + 1) → Fin 6) :
    rowM s u = (of fun i j => VR i (s 0) j (u 0)) * rowM (Fin.tail s) (Fin.tail u) := by
  simp [rowM, Fin.tail]

noncomputable def rowV {n} (s u : Fin n → Fin 6) : Fin 6 → ℝ := rowM s u *ᵥ (endN ·)

lemma rowV_zero (s u : Fin 0 → Fin 6) (i) : rowV s u i = endN i := by simp [rowV, rowM]

lemma rowV_cons {n} (s u : Fin (n + 1) → Fin 6) (i) :
    rowV s u i = ∑ j, VR i (s 0) j (u 0) * rowV (Fin.tail s) (Fin.tail u) j := by
  rw [rowV, rowM_cons, ← mulVec_mulVec]; /-> ⊢ ((of fun i j => VR i (s 0) j (u 0)) *ᵥ rowM (Fin.tail s) (Fin.tail u) *ᵥ fun x => ↑(endN x)) i = … -/ rfl

lemma rowV_eq {n} (s u : Fin n → Fin 6) (l : Fin 6 → ℝ) : ∑ i, l i * rowV s u i =
    ∑ h : Fin (n + 1) → Fin 6, l (h 0) * endN (h (Fin.last n)) * ∏ x, VR (h x.castSucc) (s x) (h x.succ) (u x) := by
  induction n generalizing l with
  --> s u : Fin 0 → Fin 6  ⊢ ∑ i, l i * rowV s u i = ∑ h, l (h 0) * ↑(endN (h (Fin.last 0))) * …
  | zero => rw [sum_cons]; /-> ⊢ ∑ i, l i * rowV s u i = ∑ a, ∑ h, l (Fin.cons a h 0) * ↑(endN (Fin.cons a h (Fin.last 0))) * ∏ x, VR (Fin.cons a h x.castSucc) (s x) (Fin.cons a h x.succ) (u x) -/ simp [rowV_zero]
  | succ n ih =>
    --> ih : ∀ (s u : Fin n → Fin 6) (l : Fin 6 → ℝ), ∑ i, l i * rowV s u i = ∑ h, l (h 0) * ↑(endN (h (Fin.last n))) * ∏ x, VR (h x.castSucc) (s x) (h x.succ) (u x)
    --> s u : Fin (n + 1) → Fin 6
    --> ⊢ ∑ i, l i * rowV s u i = ∑ h, l (h 0) * ↑(endN (h (Fin.last (n + 1)))) * …
    rw [sum_cons]
    --> ⊢ ∑ i, l i * rowV s u i = ∑ a, ∑ h, l (Fin.cons a h 0) * ↑(endN (Fin.cons a h (Fin.last (n + 1)))) * ∏ x, VR (Fin.cons a h x.castSucc) (s x) (Fin.cons a h x.succ) (u x)
    simp only [rowV_cons, ih]
    --> ⊢ ∑ x, l x * ∑ h, VR x (s 0) (h 0) (u 0) * ↑(endN (h (Fin.last n))) * ∏ x, VR (h x.castSucc) (Fin.tail s x) (h x.succ) (Fin.tail u x) = …
    simp only [mul_sum]
    --> ⊢ ∑ x, ∑ i, l x * (VR x (s 0) (i 0) (u 0) * ↑(endN (i (Fin.last n))) * ∏ x, VR (i x.castSucc) (Fin.tail s x) (i x.succ) (Fin.tail u x)) = …
    refine sum_congr rfl fun _ _ => sum_congr rfl fun _ _ => ?_
    --> x✝³ : Fin 6;  x✝² : x✝³ ∈ univ;  x✝ : x✝¹ ∈ univ
    --> ⊢ l x✝³ * (VR x✝³ (s 0) (x✝¹ 0) (u 0) * ↑(endN (x✝¹ (Fin.last n))) * ∏ x, VR (x✝¹ x.castSucc) (Fin.tail s x) (x✝¹ x.succ) (Fin.tail u x)) = l (Fin.cons x✝³ x✝¹ 0) * ↑(endN (Fin.cons x✝³ x✝¹ (Fin.last (n + 1)))) * ∏ x, VR (Fin.cons x✝³ x✝¹ x.castSucc) (s x) (Fin.cons x✝³ x✝¹ x.succ) (u x)
    simp [Fin.prod_univ_succ, Fin.tail]; /-> ⊢ l x✝³ * (… * ∏ x, VR (x✝¹ x.castSucc) (s x.succ) (x✝¹ x.succ) (u x.succ)) = l x✝³ * ↑(endN (x✝¹ (Fin.last n))) * (VR x✝³ (s 0) (x✝¹ 0) (u 0) * ∏ x, VR (x✝¹ x.castSucc) (s x.succ) (x✝¹ x.succ) (u x.succ)) -/ ring

lemma rowV_nonneg {n} (s u : Fin n → Fin 6) (i) : 0 ≤ rowV s u i := by
  induction n generalizing i with
  --> s u : Fin 0 → Fin 6
  | zero => simp [rowV_zero]
  --> ih : ∀ (s u : Fin n → Fin 6) (i : Fin 6), 0 ≤ rowV s u i;  s u : Fin (n + 1) → Fin 6
  | succ n ih => rw [rowV_cons]; /-> ⊢ 0 ≤ ∑ j, VR i (s 0) j (u 0) * rowV (Fin.tail s) (Fin.tail u) j -/ exact sum_nonneg fun j _ => mul_nonneg (by unfold VR; positivity) (ih ..)

noncomputable def rowT {n} (s u : Fin n → Fin 6) : ℝ := ∑ i, rowV s u i

def mir {n} (s : Fin n → Fin 6) (x : Fin n) : Fin 6 := RF (s x.rev)

lemma mir_mir {n} : (@mir n).Involutive := fun s => funext fun x => by simp [mir, RF_RF]

def MirrorOk : Prop :=
  ∀ s u i k, ∑ j, GN (RF i) j * VN j s k u = ∑ j, VN j (RF s) i (RF u) * GN (RF j) k

lemma rowT_mir (h : MirrorOk) {n} (s u : Fin n → Fin 6) : rowT (mir s) (mir u) = rowT s u := by
  let G : Matrix (Fin 6) (Fin 6) ℝ := of fun i j => GN (RF i) j
  have k : G * rowM s u = (rowM (mir s) (mir u))ᵀ * G := by
    induction n with
    --> s u : Fin 0 → Fin 6
    | zero => simp [rowM]
    | succ n ih =>
      --> ih : ∀ (s u : Fin n → Fin 6), G * rowM s u = (rowM (mir s) (mir u))ᵀ * G;  s u : Fin (n + 1) → Fin 6
      have a (s u) : G * (of fun i j => VR i s j u) = (of fun i j => VR i (RF s) j (RF u))ᵀ * G := by
        ext i k
        --> i k : Fin 6  ⊢ (G * of fun i j => VR i s j u) i k = ((of fun i j => VR i (RF s) j (RF u))ᵀ * G) i k
        simpa [mul_apply, G, VR, sum_div, mul_div_assoc', div_mul_eq_mul_div] using
          congrArg (fun n : ℕ => (n : ℝ) / 16) (h s u i k)
      rw [rowM_cons, ← mul_assoc, a, mul_assoc, ih, ← mul_assoc, ← transpose_mul, rowM, rowM,
        List.ofFn_succ', List.prod_concat]
      --> ⊢ ((List.ofFn fun x => of fun i j => VR i (mir (Fin.tail s) x) j (mir (Fin.tail u) x)).prod * of fun i j => VR i (RF (s 0)) j (RF (u 0)))ᵀ * G = ((List.ofFn fun i => of fun i_1 j => VR i_1 (mir s i.castSucc) j (mir u i.castSucc)).prod * of fun i j => VR i (mir s (Fin.last n)) j (mir u (Fin.last n)))ᵀ * G
      simp [mir, Fin.tail, Fin.rev_castSucc]
  have a : (fun j => (endN j : ℝ)) ᵥ* G = 4 ∧ G *ᵥ (fun j => (endN j : ℝ)) = 4 := by
    constructor <;> ext i <;> fin_cases i <;> simp [vecMul, mulVec, dotProduct, Fin.sum_univ_succ, G, GN, RF, endN]
  have := congrArg (fun M : Matrix _ _ ℝ => (fun j => (endN j : ℝ)) ᵥ* M ⬝ᵥ (endN · : Fin 6 → ℝ)) k
  --> this : ((fun j => ↑(endN j)) ᵥ* (G * rowM s u) ⬝ᵥ fun x => ↑(endN x)) = (fun j => ↑(endN j)) ᵥ* ((rowM (mir s) (mir u))ᵀ * G) ⬝ᵥ fun x => ↑(endN x)
  simp only [← vecMul_vecMul, a.1, vecMul_transpose, ← dotProduct_mulVec, a.2] at this
  --> this : (4 ⬝ᵥ rowM s u *ᵥ fun j => ↑(endN j)) = (rowM (mir s) (mir u) *ᵥ fun j => ↑(endN j)) ⬝ᵥ 4
  simp only [dotProduct, one_mul, Pi.ofNat_apply, ← mul_sum, ← sum_mul] at this
  --> this : 4 * ∑ i, (rowM s u *ᵥ fun j => ↑(endN j)) i = (∑ i, (rowM (mir s) (mir u) *ᵥ fun j => ↑(endN j)) i) * 4
  unfold rowT rowV; /-> ⊢ ∑ i, (rowM (mir s) (mir u) *ᵥ fun x => ↑(endN x)) i = ∑ i, (rowM s u *ᵥ fun x => ↑(endN x)) i -/ linarith

lemma Znet_rows (uB uT n m) : Znet VR 1 uB (endN ·) uT n m = ∑ v : Fin (m + 1) → Fin n → Fin 6,
    (∏ x, uB (v 0 x)) * ((∏ x, uT (v (Fin.last m) x)) * ∏ y : Fin m, rowT (v y.castSucc) (v y.succ)) := by
  rw [Znet, sum_comm]
  --> ⊢ ∑ y, ∑ x, ((∏ y, 1 (x y 0) * ↑(endN (x y (Fin.last n)))) * ∏ x, uB (y x 0) * uT (y x (Fin.last m))) * ∏ x_1, ∏ y_1, VR (x y_1 x_1.castSucc) (y x_1 y_1.castSucc) (x y_1 x_1.succ) (y x_1 y_1.succ) = …
  refine Fintype.sum_equiv (Equiv.piComm _) _ _ fun v => ?_
  --> v : Fin n → Fin (m + 1) → Fin 6
  --> ⊢ ∑ x, (… * ∏ x, uB (v x 0) * uT (v x (Fin.last m))) * ∏ x_1, ∏ y, VR (x y x_1.castSucc) (v x_1 y.castSucc) (x y x_1.succ) (v x_1 y.succ) = (∏ x, uB ((Equiv.piComm fun a b => Fin 6) v 0 x)) * ((∏ x, uT ((Equiv.piComm fun a b => Fin 6) v (Fin.last m) x)) * ∏ y, rowT ((Equiv.piComm fun a b => Fin 6) v y.castSucc) ((Equiv.piComm fun a b => Fin 6) v y.succ))
  have := fun s u : Fin n → _ => rowV_eq s u 1
  --> this : ∀ (s u : Fin n → Fin 6), ∑ i, 1 i * rowV s u i = ∑ h, 1 (h 0) * ↑(endN (h (Fin.last n))) * ∏ x, VR (h x.castSucc) (s x) (h x.succ) (u x)
  simp only [Pi.one_apply, one_mul] at this
  --> this : ∀ (s u : Fin n → Fin 6), ∑ x, rowV s u x = ∑ x, ↑(endN (x (Fin.last n))) * ∏ x_1, VR (x x_1.castSucc) (s x_1) (x x_1.succ) (u x_1)
  simp only [rowT, this, Fintype.prod_sum, mul_sum]
  --> ⊢ … = ∑ i, … * (… * ∏ i_1, ↑(endN (i i_1 (Fin.last n))) * ∏ x, VR (i i_1 x.castSucc) ((Equiv.piComm fun a b => Fin 6) v i_1.castSucc x) (i i_1 x.succ) ((Equiv.piComm fun a b => Fin 6) v i_1.succ x))
  refine sum_congr rfl fun h _ => ?_
  --> h : Fin m → Fin (n + 1) → Fin 6;  x✝ : h ∈ univ
  --> ⊢ ((∏ y, 1 (h y 0) * ↑(endN (h y (Fin.last n)))) * …) * ∏ x, ∏ y, VR (h y x.castSucc) (v x y.castSucc) (h y x.succ) (v x y.succ) = … * (… * ∏ i, ↑(endN (h i (Fin.last n))) * ∏ x, VR (h i x.castSucc) ((Equiv.piComm fun a b => Fin 6) v i.castSucc x) (h i x.succ) ((Equiv.piComm fun a b => Fin 6) v i.succ x))
  rw [Finset.prod_comm]
  --> ⊢ … * ∏ y, ∏ x, … = …
  simp [prod_mul_distrib, Function.swap]; /-> ⊢ (∏ x, ↑(endN (h x (Fin.last n)))) * ((∏ x, uB (v x 0)) * ∏ x, uT (v x (Fin.last m))) * … = (∏ x, uB (v x 0)) * ((∏ x, uT (v x (Fin.last m))) * ((∏ x, ↑(endN (h x (Fin.last n)))) * ∏ y, ∏ x, VR (h y x.castSucc) (v x y.castSucc) (h y x.succ) (v x y.succ))) -/ ring

section
variable {Q : Type} (q0 : Q) (nx : Q → Fin 6 → Q) (ph : Q → Fin 6 → ℝ) (K : Q → Fin 6 → Q → ℝ)

def psi : Q → List (Fin 6) → ℝ
  | _, [] => 1
  | p, u :: l => ph p u * psi (nx p u) l

lemma psi_concat (p l u) : psi nx ph p (l ++ [u]) = psi nx ph p l * ph (l.foldl nx p) u := by
  induction l generalizing p <;> simp [psi, *, mul_assoc]

structure Cert (ε lam C : ℝ) : Prop where
  lam_pos : 0 < lam
  C_pos : 0 < C
  ph_pos : ∀ p u, 0 < ph p u
  start : ∀ i q, ε ≤ ε * K q0 i q
  stop : ∀ p, ε * ∑ j, K p j q0 * endN j ≤ ε * C
  step : ∀ p q u j, ε * ∑ i, ∑ s, VR i s j u * (K p i (nx q (RF s)) * ph q (RF s)) ≤
    ε * (lam * ph p u * K (nx p u) j q)

variable {q0 nx ph K} {ε lam C : ℝ}

lemma Cert.kink (h : Cert q0 nx ph K ε lam C) {n} (u : Fin n → Fin 6) (p) (pos : ∀ l, 0 ≤ psi nx ph q0 l) :
    ε * ∑ s, ∑ i, psi nx ph q0 (.ofFn (mir s)) * rowV s u i * K p i ((List.ofFn (mir s)).foldl nx q0) ≤
      ε * (C * lam ^ n * psi nx ph p (.ofFn u)) := by
  induction n generalizing p with
  --> u : Fin 0 → Fin 6  ⊢ … ≤ ε * (C * lam ^ 0 * psi nx ph p (List.ofFn u))
  | zero => simpa [psi, rowV_zero, mul_comm] using h.stop p
  | succ n ih =>
    --> ih : ∀ (u : Fin n → Fin 6) (p : Q), ε * ∑ s, ∑ i, psi nx ph q0 (List.ofFn (mir s)) * rowV s u i * K p i (List.foldl nx q0 (List.ofFn (mir s))) ≤ ε * (C * lam ^ n * psi nx ph p (List.ofFn u))
    --> u : Fin (n + 1) → Fin 6  ⊢ … ≤ ε * (C * lam ^ (n + 1) * psi nx ph p (List.ofFn u))
    have e (a) (s : Fin n → _) : List.ofFn (mir (Fin.cons a s)) = List.ofFn (mir s) ++ [RF a] := by
      rw [List.ofFn_succ']; unfold mir; /-> ⊢ (List.ofFn fun i => RF (Fin.cons a s i.castSucc.rev)).concat (RF (Fin.cons a s (Fin.last n).rev)) = (List.ofFn fun x => RF (s x.rev)) ++ [RF a] -/ simp [Fin.rev_castSucc]
    refine le_trans ?_ ((mul_le_mul_of_nonneg_left (ih (Fin.tail u) (nx p (u 0)))
      (mul_pos h.lam_pos (h.ph_pos p (u 0))).le).trans_eq (by rw [List.ofFn_succ, psi, Fin.tail_def]; /-> ⊢ lam * ph p (u 0) * (ε * (C * lam ^ n * psi nx ph (nx p (u 0)) (List.ofFn fun k => u k.succ))) = ε * (C * lam ^ (n + 1) * (ph p (u 0) * psi nx ph (nx p (u 0)) (List.ofFn fun i => u i.succ))) -/ ring))
    --> ⊢ … ≤ lam * ph p (u 0) * (ε * ∑ s, ∑ i, psi nx ph q0 (List.ofFn (mir s)) * rowV s (Fin.tail u) i * K (nx p (u 0)) i (List.foldl nx q0 (List.ofFn (mir s))))
    rw [sum_cons, sum_comm]
    --> ⊢ ε * ∑ y, ∑ x, ∑ i, psi nx ph q0 (List.ofFn (mir (Fin.cons x y))) * rowV (Fin.cons x y) u i * K p i (List.foldl nx q0 (List.ofFn (mir (Fin.cons x y)))) ≤ …
    simp only [mul_sum (univ : Finset (Fin n → Fin 6))]
    --> ⊢ ∑ i, ε * ∑ x, ∑ i_1, psi nx ph q0 (List.ofFn (mir (Fin.cons x i))) * rowV (Fin.cons x i) u i_1 * K p i_1 (List.foldl nx q0 (List.ofFn (mir (Fin.cons x i)))) ≤ ∑ i, lam * ph p (u 0) * (ε * ∑ i_1, psi nx ph q0 (List.ofFn (mir i)) * rowV i (Fin.tail u) i_1 * K (nx p (u 0)) i_1 (List.foldl nx q0 (List.ofFn (mir i))))
    refine sum_le_sum fun s _ => le_trans (le_of_eq ?_) ((sum_le_sum (s := univ) fun j _ =>
      mul_le_mul_of_nonneg_left (h.step p ((List.ofFn (mir s)).foldl nx q0) (u 0) j)
      (mul_nonneg (pos (.ofFn (mir s))) (rowV_nonneg s (Fin.tail u) j))).trans_eq ?_) <;>
    simp only [e, psi_concat, rowV_cons, List.foldl_concat, Fin.sum_univ_six, Fin.cons_zero, Fin.tail_cons] <;>
    ring

lemma Cert.row (h : Cert q0 nx ph K ε lam C) (hm : MirrorOk) {a b} (ha : 0 < a)
    (hb : ∀ p u, a ≤ ph p u ∧ ph p u ≤ b) (n) : ∃ f : (Fin n → Fin 6) → ℝ,
    (∀ s, a ^ n ≤ f s ∧ f s ≤ b ^ n) ∧ ∀ u, ε * ∑ s, f s * rowT s u ≤ ε * (C * lam ^ n * f u) := by
  have bd (l p) : a ^ List.length l ≤ psi nx ph p l ∧ psi nx ph p l ≤ b ^ l.length := by
    induction l generalizing p with
    --> ⊢ a ^ [].length ≤ psi nx ph p [] ∧ psi nx ph p [] ≤ b ^ [].length
    | nil => simp [psi]
    | cons u l ih =>
      --> u : Fin 6;  ih : ∀ (p : Q), a ^ l.length ≤ psi nx ph p l ∧ psi nx ph p l ≤ b ^ l.length
      --> ⊢ a ^ (u :: l).length ≤ psi nx ph p (u :: l) ∧ psi nx ph p (u :: l) ≤ b ^ (u :: l).length
      have := ih (nx p u); have := hb p u; have := pow_pos ha l.length
      --> this✝¹ : a ^ l.length ≤ psi nx ph (nx p u) l ∧ psi nx ph (nx p u) l ≤ b ^ l.length
      --> this✝ : a ≤ ph p u ∧ ph p u ≤ b;  this : 0 < a ^ l.length
      simp only [psi, List.length_cons, pow_succ]
      --> ⊢ a ^ l.length * a ≤ ph p u * psi nx ph (nx p u) l ∧ ph p u * psi nx ph (nx p u) l ≤ b ^ l.length * b
      constructor <;> nlinarith
  have pos (l) := (pow_pos ha _).le.trans (bd l q0).1
  --> pos : ∀ (l : List (Fin 6)), 0 ≤ psi nx ph q0 l
  have k (u : Fin n → _) : ε * ∑ s, psi nx ph q0 (.ofFn (mir s)) * rowT s u ≤
      ε * (C * lam ^ n * psi nx ph q0 (.ofFn u)) := by
    refine le_trans ?_ (h.kink u q0 pos)
    --> ⊢ … ≤ ε * ∑ s, ∑ i, psi nx ph q0 (List.ofFn (mir s)) * rowV s u i * K q0 i (List.foldl nx q0 (List.ofFn (mir s)))
    simp only [rowT, mul_sum]
    --> ⊢ ∑ x, ∑ i, ε * (psi nx ph q0 (List.ofFn (mir x)) * rowV x u i) ≤ ∑ x, ∑ i, ε * (psi nx ph q0 (List.ofFn (mir x)) * rowV x u i * K q0 i (List.foldl nx q0 (List.ofFn (mir x))))
    refine sum_le_sum fun s _ => sum_le_sum fun i _ => ?_
    --> s : Fin n → Fin 6;  x✝¹ : s ∈ univ;  i : Fin 6;  x✝ : i ∈ univ
    --> ⊢ ε * (psi nx ph q0 (List.ofFn (mir s)) * rowV s u i) ≤ ε * (psi nx ph q0 (List.ofFn (mir s)) * rowV s u i * K q0 i (List.foldl nx q0 (List.ofFn (mir s))))
    linarith [mul_le_mul_of_nonneg_left (h.start i ((List.ofFn (mir s)).foldl nx q0))
      (mul_nonneg (pos (.ofFn (mir s))) (rowV_nonneg s u i))]
  refine ⟨fun s => (psi nx ph q0 (.ofFn s) + psi nx ph q0 (.ofFn (mir s))) / 2, fun s => ?_, fun u => ?_⟩
  --> s : Fin n → Fin 6
  --> ⊢ a ^ n ≤ (fun s => (psi nx ph q0 (List.ofFn s) + psi nx ph q0 (List.ofFn (mir s))) / 2) s ∧ (fun s => (psi nx ph q0 (List.ofFn s) + psi nx ph q0 (List.ofFn (mir s))) / 2) s ≤ b ^ n
  · have a := bd (.ofFn s) q0; have b := bd (.ofFn (mir s)) q0
    --> ha : 0 < a✝;  hb : ∀ (p : Q) (u : Fin 6), a✝ ≤ ph p u ∧ ph p u ≤ b✝
    --> bd : ∀ (l : List (Fin 6)) (p : Q), a✝ ^ l.length ≤ psi nx ph p l ∧ psi nx ph p l ≤ b✝ ^ l.length
    --> a : a✝ ^ (List.ofFn s).length ≤ psi nx ph q0 (List.ofFn s) ∧ psi nx ph q0 (List.ofFn s) ≤ b✝ ^ (List.ofFn s).length
    --> b : a✝ ^ (List.ofFn (mir s)).length ≤ psi nx ph q0 (List.ofFn (mir s)) ∧ psi nx ph q0 (List.ofFn (mir s)) ≤ b✝ ^ (List.ofFn (mir s)).length
    --> ⊢ a✝ ^ n ≤ … ∧ … ≤ b✝ ^ n
    simp only [List.length_ofFn] at a b
    --> a : a✝ ^ n ≤ psi nx ph q0 (List.ofFn s) ∧ psi nx ph q0 (List.ofFn s) ≤ b✝ ^ n
    --> b : a✝ ^ n ≤ psi nx ph q0 (List.ofFn (mir s)) ∧ psi nx ph q0 (List.ofFn (mir s)) ≤ b✝ ^ n
    constructor <;> linarith [a.1, a.2, b.1, b.2]
  --> u : Fin n → Fin 6
  --> ⊢ ε * ∑ s, (fun s => (psi nx ph q0 (List.ofFn s) + psi nx ph q0 (List.ofFn (mir s))) / 2) s * rowT s u ≤ ε * (C * lam ^ n * (fun s => (psi nx ph q0 (List.ofFn s) + psi nx ph q0 (List.ofFn (mir s))) / 2) u)
  · have := k (mir u)
    --> this : ε * ∑ s, psi nx ph q0 (List.ofFn (mir s)) * rowT s (mir u) ≤ ε * (C * lam ^ n * psi nx ph q0 (List.ofFn (mir u)))
    rw [← mir_mir.bijective.sum_comp] at this
    --> this : ε * ∑ i, psi nx ph q0 (List.ofFn (mir (mir i))) * rowT (mir i) (mir u) ≤ …
    simp only [mir_mir _, rowT_mir hm] at this
    --> this : ε * ∑ x, psi nx ph q0 (List.ofFn x) * rowT x u ≤ ε * (C * lam ^ n * psi nx ph q0 (List.ofFn (mir u)))
    simp only [div_mul_eq_mul_div, ← sum_div, add_mul, sum_add_distrib]
    --> ⊢ ε * ((∑ x, psi nx ph q0 (List.ofFn x) * rowT x u + ∑ x, psi nx ph q0 (List.ofFn (mir x)) * rowT x u) / 2) ≤ ε * (C * lam ^ n * ((psi nx ph q0 (List.ofFn u) + psi nx ph q0 (List.ofFn (mir u))) / 2))
    linarith [k u]

lemma chain_le {S : Type} [Fintype S] {T : S → S → ℝ} {f g : S → ℝ} {ρ} (hρ : 0 ≤ ρ) (hT : ∀ s u, 0 ≤ T s u)
    (hg : ∀ u, 0 ≤ g u) (h : ∀ u, ε * ∑ s, f s * T s u ≤ ε * (ρ * f u)) (m) :
    ε * ∑ v : Fin (m + 1) → S, f (v 0) * (g (v (Fin.last m)) * ∏ y : Fin m, T (v y.castSucc) (v y.succ)) ≤
    ε * (ρ ^ m * ∑ u, f u * g u) := by
  induction m with
  --> ⊢ ε * ∑ v, f (v 0) * (g (v (Fin.last 0)) * ∏ y, T (v y.castSucc) (v y.succ)) ≤ ε * (ρ ^ 0 * ∑ u, f u * g u)
  | zero => rw [sum_cons]; /-> ⊢ ε * ∑ a, ∑ h, f (Fin.cons a h 0) * (g (Fin.cons a h (Fin.last 0)) * ∏ y, T (Fin.cons a h y.castSucc) (Fin.cons a h y.succ)) ≤ ε * (ρ ^ 0 * ∑ u, f u * g u) -/ simp
  | succ m ih =>
    --> ih : ε * ∑ v, f (v 0) * (g (v (Fin.last m)) * ∏ y, T (v y.castSucc) (v y.succ)) ≤ ε * (ρ ^ m * ∑ u, f u * g u)
    --> ⊢ ε * ∑ v, f (v 0) * (g (v (Fin.last (m + 1))) * ∏ y, T (v y.castSucc) (v y.succ)) ≤ ε * (ρ ^ (m + 1) * ∑ u, f u * g u)
    refine le_trans ?_ ((mul_le_mul_of_nonneg_left ih hρ).trans_eq (by ring))
    --> ⊢ … ≤ ρ * (ε * ∑ v, f (v 0) * (g (v (Fin.last m)) * ∏ y, T (v y.castSucc) (v y.succ)))
    rw [sum_cons, sum_comm, mul_sum, mul_sum, mul_sum]
    --> ⊢ ∑ i, ε * ∑ x, f (Fin.cons x i 0) * (g (Fin.cons x i (Fin.last (m + 1))) * ∏ y, T (Fin.cons x i y.castSucc) (Fin.cons x i y.succ)) ≤ ∑ i, ρ * (ε * (f (i 0) * (g (i (Fin.last m)) * ∏ y, T (i y.castSucc) (i y.succ))))
    refine sum_le_sum fun v _ => le_trans (le_of_eq ?_) ((mul_le_mul_of_nonneg_right (h (v 0))
      (mul_nonneg (hg (v (Fin.last m))) (prod_nonneg (s := univ) fun (y : Fin m) _ =>
        hT (v y.castSucc) (v y.succ)))).trans_eq (by ring))
    --> v : Fin (m + 1) → S;  x✝ : v ∈ univ
    --> ⊢ ε * ∑ x, f (Fin.cons x v 0) * (g (Fin.cons x v (Fin.last (m + 1))) * ∏ y, T (Fin.cons x v y.castSucc) (Fin.cons x v y.succ)) = (ε * ∑ s, f s * T s (v 0)) * (g (v (Fin.last m)) * ∏ i, T (v i.castSucc) (v i.succ))
    rw [mul_assoc, sum_mul]
    --> ⊢ … = ε * ∑ i, f i * T i (v 0) * …
    refine congrArg _ (sum_congr rfl fun s _ => ?_)
    --> s : S;  x✝ : s ∈ univ
    --> ⊢ f (Fin.cons s v 0) * (g (Fin.cons s v (Fin.last (m + 1))) * ∏ y, T (Fin.cons s v y.castSucc) (Fin.cons s v y.succ)) = f s * T s (v 0) * …
    simp [Fin.prod_univ_succ]; /-> ⊢ f s * (g (v (Fin.last m)) * (T s (v 0) * ∏ x, T (v x.castSucc) (v x.succ))) = f s * T s (v 0) * (g (v (Fin.last m)) * ∏ x, T (v x.castSucc) (v x.succ)) -/ ring

lemma Cert.Znet [Finite Q] (h : Cert q0 nx ph K ε lam C) (hm : MirrorOk) (he : ε = 1 ∨ ε = -1) :
    ∃ c > 0, ∀ n, ε * Znet VR 1 1 (endN ·) (endN ·) n n ≤ ε * (c * lam ^ n) ^ n := by
  have : Nonempty Q := ⟨q0⟩
  obtain ⟨a, b, ha, hb, hab⟩ : ∃ a b, 0 < a ∧ 0 < b ∧ ∀ p u, a ≤ ph p u ∧ ph p u ≤ b := by
    obtain ⟨a, ha⟩ := Finite.exists_min ph.uncurry
    --> a : Q × Fin 6;  ha : ∀ (x : Q × Fin 6), Function.uncurry ph a ≤ Function.uncurry ph x
    obtain ⟨b, hb⟩ := Finite.exists_max ph.uncurry
    --> b : Q × Fin 6;  hb : ∀ (x : Q × Fin 6), Function.uncurry ph x ≤ Function.uncurry ph b
    exact ⟨_, _, h.ph_pos .., h.ph_pos .., fun p u => ⟨ha (p, u), hb (p, u)⟩⟩
  choose f h1 h2 using h.row hm ha hab
  --> f : (n : ℕ) → (Fin n → Fin 6) → ℝ;  h1 : ∀ (n : ℕ) (s : Fin n → Fin 6), a ^ n ≤ f n s ∧ f n s ≤ b ^ n
  --> h2 : ∀ (n : ℕ) (u : Fin n → Fin 6), ε * ∑ s, f n s * rowT s u ≤ ε * (C * lam ^ n * f n u)
  have := h.lam_pos; have := h.C_pos
  --> this✝ : 0 < lam;  this : 0 < C
  have hT {n} (s u : Fin n → _) : 0 ≤ rowT s u := sum_nonneg fun _ _ => rowV_nonneg ..
  have k (n) := chain_le (g := fun u : Fin n → _ => ∏ x, (endN (u x) : ℝ)) (by positivity) hT
    (fun _ => by positivity) (h2 n) n
  --> k : ∀ (n : ℕ), ε * ∑ v, f n (v 0) * ((∏ x, ↑(endN (v (Fin.last n) x))) * ∏ y, rowT (v y.castSucc) (v y.succ)) ≤ ε * ((C * lam ^ n) ^ n * ∑ u, f n u * ∏ x, ↑(endN (u x)))
  have s (n) : ∑ u : Fin n → Fin 6, ∏ x, (endN (u x) : ℝ) = 4 ^ n := by
    rw [← Fintype.sum_pow (endN · : Fin 6 → ℝ)]; /-> ⊢ (∑ a, ↑(endN a)) ^ n = 4 ^ n -/ norm_cast
  have p (n) (v : Fin (n + 1) → Fin n → Fin 6) := prod_nonneg (s := univ) fun (y : Fin n) _ =>
    hT (v y.castSucc) (v y.succ)
  --> p : ∀ (n : ℕ) (v : Fin (n + 1) → Fin n → Fin 6), 0 ≤ ∏ i, rowT (v i.castSucc) (v i.succ)
  obtain rfl | rfl := he <;> simp only [one_mul, neg_mul, neg_le_neg_iff, Znet_rows, Pi.one_apply,
    prod_const_one] at k ⊢
  --> h : Cert q0 nx ph K 1 lam C
  --> h2 : ∀ (n : ℕ) (u : Fin n → Fin 6), 1 * ∑ s, f n s * rowT s u ≤ 1 * (C * lam ^ n * f n u)
  --> k : ∀ (n : ℕ), … ≤ (C * lam ^ n) ^ n * ∑ u, f n u * ∏ x, ↑(endN (u x))
  --> ⊢ ∃ c > 0, ∀ (n : ℕ), ∑ x, (∏ x_1, ↑(endN (x (Fin.last n) x_1))) * ∏ y, rowT (x y.castSucc) (x y.succ) ≤ (c * lam ^ n) ^ n
  · refine ⟨C * b * 4 / a, by positivity, fun n => le_of_mul_le_mul_left ?_ (pow_pos ha n)⟩
    --> n : ℕ  ⊢ a ^ n * … ≤ a ^ n * (C * b * 4 / a * lam ^ n) ^ n
    rw [mul_sum]
    --> ⊢ ∑ i, a ^ n * ((∏ x, ↑(endN (i (Fin.last n) x))) * ∏ y, rowT (i y.castSucc) (i y.succ)) ≤ …
    refine (sum_le_sum fun v _ => mul_le_mul_of_nonneg_right (h1 n _).1 (by positivity [p n v])).trans
      ((k n).trans ?_)
    --> ⊢ (C * lam ^ n) ^ n * ∑ u, f n u * ∏ x, ↑(endN (u x)) ≤ a ^ n * (C * b * 4 / a * lam ^ n) ^ n
    grw [fun u => (h1 n u).2, ← mul_sum, s]
    --> ⊢ (C * lam ^ n) ^ n * (b ^ n * 4 ^ n) ≤ a ^ n * (C * b * 4 / a * lam ^ n) ^ n
    simp only [← mul_pow]; gcongr ?_ ^ _; apply le_of_eq; /-> ⊢ C * lam ^ n * (b * 4) = a * (C * b * 4 / a * lam ^ n) -/ field_simp
  --> h : Cert q0 nx ph K (-1) lam C
  --> h2 : ∀ (n : ℕ) (u : Fin n → Fin 6), -1 * ∑ s, f n s * rowT s u ≤ -1 * (C * lam ^ n * f n u)
  --> k : ∀ (n : ℕ), (C * lam ^ n) ^ n * ∑ u, f n u * ∏ x, ↑(endN (u x)) ≤ …
  --> ⊢ ∃ c > 0, ∀ (n : ℕ), (c * lam ^ n) ^ n ≤ ∑ x, (∏ x_1, ↑(endN (x (Fin.last n) x_1))) * ∏ y, rowT (x y.castSucc) (x y.succ)
  · refine ⟨C * a * 4 / b, by positivity, fun n => le_of_mul_le_mul_left ?_ (pow_pos hb n)⟩
    --> n : ℕ  ⊢ b ^ n * (C * a * 4 / b * lam ^ n) ^ n ≤ b ^ n * …
    rw [mul_sum]
    --> ⊢ … ≤ ∑ i, b ^ n * ((∏ x, ↑(endN (i (Fin.last n) x))) * ∏ y, rowT (i y.castSucc) (i y.succ))
    refine (sum_le_sum fun v _ => mul_le_mul_of_nonneg_right (h1 n _).2 (by positivity [p n v])).trans'
      ((k n).trans' ?_)
    --> ⊢ b ^ n * (C * a * 4 / b * lam ^ n) ^ n ≤ (C * lam ^ n) ^ n * ∑ u, f n u * ∏ x, ↑(endN (u x))
    grw [← fun u => (h1 n u).1, ← mul_sum, s]
    --> ⊢ b ^ n * (C * a * 4 / b * lam ^ n) ^ n ≤ (C * lam ^ n) ^ n * (a ^ n * 4 ^ n)
    simp only [← mul_pow]; gcongr ?_ ^ _; apply le_of_eq; /-> ⊢ b * (C * a * 4 / b * lam ^ n) = C * lam ^ n * (a * 4) -/ field_simp

theorem Cert.bound [Finite Q] (h : Cert q0 nx ph K ε lam C) (hm : MirrorOk) (he : ε = 1 ∨ ε = -1) :
    ε * value ≤ ε * Real.log lam := by
  obtain ⟨c, hc, k⟩ := h.Znet hm he
  --> c : ℝ;  hc : c > 0
  --> k : ∀ (n : ℕ), ε * Tet.Znet VR 1 1 (fun x => ↑(endN x)) (fun x => ↑(endN x)) n n ≤ ε * (c * lam ^ n) ^ n
  have := h.lam_pos
  --> this : 0 < lam
  rw [← zero_add (Real.log lam)]
  --> ⊢ ε * value ≤ ε * (0 + Real.log lam)
  refine le_of_tendsto_of_tendsto (tendsto_flat.const_mul ε)
    (((tendsto_const_div_atTop_nhds_zero_nat (Real.log c)).add_const _).const_mul ε) ?_
  --> ⊢ (fun x => ε * (Real.log (Tet.Znet VR 1 1 (fun x => ↑(endN x)) (fun x => ↑(endN x)) x x) / (↑x * ↑x))) ≤ᶠ[atTop] fun x => ε * (Real.log c / ↑x + Real.log lam)
  filter_upwards [eventually_gt_atTop 0] with n hn
  --> n : ℕ;  hn : 0 < n
  --> ⊢ ε * (Real.log (Tet.Znet VR 1 1 (fun x => ↑(endN x)) (fun x => ↑(endN x)) n n) / (↑n * ↑n)) ≤ ε * (Real.log c / ↑n + Real.log lam)
  have p : 0 < Tet.Znet VR 1 1 (endN ·) (endN ·) n n := by
    rw [← Nat.sub_add_cancel hn, Znet_flat]; /-> ⊢ 0 < 20 ^ #(Problem.square (n - Nat.succ 0 + 1)) * Ex (fw (Problem.square (n - Nat.succ 0 + 1))) -/ positivity [Ex_fw_pos (Problem.square (n - 1 + 1))]
  rw [show Real.log c / n + Real.log lam = Real.log ((c * lam ^ n) ^ n) / (n * n) by
    rw [Real.log_pow, Real.log_mul hc.ne' (by positivity), Real.log_pow]; /-> ⊢ Real.log c / ↑n + Real.log lam = ↑n * (Real.log c + ↑n * Real.log lam) / (↑n * ↑n) -/ field_simp]
  --> ⊢ … ≤ ε * (Real.log ((c * lam ^ n) ^ n) / (↑n * ↑n))
  obtain rfl | rfl := he <;> simp only [one_mul, neg_mul, neg_le_neg_iff] at k ⊢ <;> gcongr <;> exact k n

end
end Tet

end

section -- Base.MainL



open Tet Numerics

lemma VN_eq : ∀ i s j u, VN i s j u = V i s j u := by decide +kernel

lemma mirrorOk : MirrorOk := by
  simp only [MirrorOk, VN_eq, Fin.sum_univ_six]
  decide +kernel

theorem main : Facts → Lower (0.45765) := by
  rintro ⟨h0, h1, h2, h3, h4, -⟩
  --> h0 : 0 < C;  h1 : ∀ p < size + 1, ∀ u < 6, 0 < ph p u ∧ nx p u < size + 1
  --> h2 : ∀ i < 6, ∀ q < size + 1, 1 ≥ K 0 i q
  --> h3 : ∀ p < size + 1, ∑ j ∈ Finset.range 6, K p j 0 * ↑(if j < 4 then 1 else 0) ≥ C
  --> h4 : ∀ p < size + 1, ∀ q < size + 1, ∀ u < 6, ∀ j < 6, ∑ i ∈ Finset.range 6, ∑ s ∈ Finset.range 6, ↑(V i s j u) / 16 * (K p i (nx q (rf s)) * ph q (rf s)) ≥ lam * ph p u * K (nx p u) j q
  have r : ∀ s, (RF s).val = rf s := by decide +kernel
  have : Cert (Q := Fin (size + 1)) 0 (fun p u => ⟨nx p u, (h1 p p.2 u u.2).2⟩) (ph · ·) (K · · ·) (-1) lam C := by
    refine ⟨Real.exp_pos _, h0, fun p u => (h1 p p.2 u u.2).1, fun i q => ?_, fun p => ?_, fun p q u j => ?_⟩ <;>
      simp only [neg_mul, one_mul, neg_le_neg_iff, r]
    --> i : Fin 6;  q : Fin (size + 1)  ⊢ K ↑0 ↑i ↑q ≤ 1
    · exact h2 i i.2 q q.2
    --> p : Fin (size + 1)  ⊢ C ≤ ∑ j, K ↑p ↑j ↑0 * ↑(endN j)
    · have := h3 p p.2
      --> this : ∑ j ∈ Finset.range 6, K (↑p) j 0 * ↑(if j < 4 then 1 else 0) ≥ C
      rwa [Finset.sum_range] at this
    --> p q : Fin (size + 1);  u j : Fin 6
    --> ⊢ lam * ph ↑p ↑u * K (nx ↑p ↑u) ↑j ↑q ≤ ∑ x, ∑ x_1, VR x x_1 j u * (K (↑p) (↑x) (nx (↑q) (rf ↑x_1)) * ph (↑q) (rf ↑x_1))
    · simpa only [Finset.sum_range, VR, VN_eq] using h4 p p.2 q q.2 u u.2 j j.2
  simpa [Lower, lam] using this.bound mirrorOk (by simp)

end
```

## Numerical facts for the upper bound

The proof assumes some finite numerical facts, as the proposition `Facts`, with their definitions in the namespace `Numerics`. They were checked in ball arithmetic by a generated program, which isn't shown.

## Proof for the upper bound

What is the same as in the lower bound's proof, or nearly so, is left out.

```lean
-- Left out here: 180 repetitive declarations (vec, St, sz, …, mirrorOk).
section
open Tet Numerics

theorem main : Facts → Upper (0.49002) := by
  rintro ⟨h0, h1, h2, h3, h4, -⟩
  --> h0 : 0 < C;  h1 : ∀ p < size + 1, ∀ u < 6, 0 < ph p u ∧ nx p u < size + 1
  --> h2 : ∀ i < 6, ∀ q < size + 1, 1 ≤ K 0 i q
  --> h3 : ∀ p < size + 1, ∑ j ∈ Finset.range 6, K p j 0 * ↑(if j < 4 then 1 else 0) ≤ C
  --> h4 : ∀ p < size + 1, ∀ q < size + 1, ∀ u < 6, ∀ j < 6, ∑ i ∈ Finset.range 6, ∑ s ∈ Finset.range 6, ↑(V i s j u) / 16 * (K p i (nx q (rf s)) * ph q (rf s)) ≤ lam * ph p u * K (nx p u) j q
  have r : ∀ s, (RF s).val = rf s := by decide +kernel
  have : Cert (Q := Fin (size + 1)) 0 (fun p u => ⟨nx p u, (h1 p p.2 u u.2).2⟩) (ph · ·) (K · · ·) 1 lam C := by
    refine ⟨Real.exp_pos _, h0, fun p u => (h1 p p.2 u u.2).1, fun i q => ?_, fun p => ?_, fun p q u j => ?_⟩ <;>
      simp only [neg_mul, one_mul, neg_le_neg_iff, r]
    --> i : Fin 6;  q : Fin (size + 1)  ⊢ 1 ≤ K ↑0 ↑i ↑q
    · exact h2 i i.2 q q.2
    --> p : Fin (size + 1)  ⊢ ∑ j, K ↑p ↑j ↑0 * ↑(endN j) ≤ C
    · have := h3 p p.2
      --> this : ∑ j ∈ Finset.range 6, K (↑p) j 0 * ↑(if j < 4 then 1 else 0) ≤ C
      rwa [Finset.sum_range] at this
    --> p q : Fin (size + 1);  u j : Fin 6
    --> ⊢ ∑ x, ∑ x_1, VR x x_1 j u * (K (↑p) (↑x) (nx (↑q) (rf ↑x_1)) * ph (↑q) (rf ↑x_1)) ≤ lam * ph ↑p ↑u * K (nx ↑p ↑u) ↑j ↑q
    · simpa only [Finset.sum_range, VR, VN_eq] using h4 p p.2 q q.2 u u.2 j j.2
  simpa [Upper, lam] using this.bound mirrorOk (by simp)

end
```
